# Energy of H₅⁴⁺ in a planar arrangement: bounds proved in Lean

## Problem

I want rigorous lower and upper bounds on the ground-state energy of H₅⁴⁺ in a planar arrangement, in hartree. It has one electron. The Hamiltonian is the nonrelativistic Coulomb one, with fixed point nuclei, and the energy includes their repulsion. The Lean file below gives their positions in bohr.

## Result

The exact value is between 1.37895699574772442835086 and 1.37895699574772480730743. The bounds differ by 2.7e-16 of the upper one.

## The claim in Lean 4

```lean
import Mathlib

open MeasureTheory

abbrev Space := EuclideanSpace ℝ (Fin 3)

/-- `N` quantum particles: their masses, their potential energy, and a condition on their wave function. -/
structure Particles (N : ℕ) where
  mass : Fin N → ℝ
  potential : (Fin N → Space) → ℝ
  Allowed : ((Fin N → Space) → ℝ) → Prop

def Particles.IsState {N : ℕ} (S : Particles N) (ψ : (Fin N → Space) → ℝ) : Prop :=
  ContDiff ℝ (⊤ : ℕ∞) ψ ∧ HasCompactSupport ψ ∧ S.Allowed ψ ∧ ∫ x, ψ x ^ 2 = 1

noncomputable def kinetic {N : ℕ} (mass : Fin N → ℝ) (ψ : (Fin N → Space) → ℝ)
    (x : Fin N → Space) : ℝ :=
  ∑ i, ∑ k, fderiv ℝ ψ x (Pi.single i (EuclideanSpace.single k 1)) ^ 2 / (2 * mass i)

noncomputable def Particles.energy {N : ℕ} (S : Particles N) (ψ : (Fin N → Space) → ℝ) : ℝ :=
  ∫ x, (kinetic S.mass ψ x + S.potential x * ψ x ^ 2)

noncomputable def Particles.groundEnergy {N : ℕ} (S : Particles N) : ℝ :=
  sInf (S.energy '' {ψ | S.IsState ψ})

/-- The Pauli principle for electrons, of which the first `up` have spin up and the rest spin down. -/
def Pauli {N : ℕ} (up : ℕ) (ψ : (Fin N → Space) → ℝ) : Prop :=
  ∀ i j : Fin N, i ≠ j → (i.val < up ↔ j.val < up) → ∀ x, ψ (x ∘ Equiv.swap i j) = -ψ x

/-- The Coulomb energy of electrons at `x`, among nuclei given as (charge, position). -/
noncomputable def coulomb {N : ℕ} (nuclei : List (ℝ × Space)) (x : Fin N → Space) : ℝ :=
  ∑ i, ((∑ j ∈ Finset.Iio i, 1 / ‖x i - x j‖) - (nuclei.map fun n => n.1 / ‖x i - n.2‖).sum)

/-- The Coulomb repulsion of the nuclei, with each pair counted once. -/
noncomputable def nuclearRepulsion : List (ℝ × Space) → ℝ
  | [] => 0
  | n :: rest => (rest.map fun m => n.1 * m.1 / ‖n.2 - m.2‖).sum + nuclearRepulsion rest

/-- `N` electrons, `up` of them with spin up, among fixed nuclei. -/
noncomputable def molecule (N up : ℕ) (nuclei : List (ℝ × Space)) : Particles N where
  mass _ := 1
  potential x := coulomb nuclei x + nuclearRepulsion nuclei
  Allowed := Pauli up

/-- The same particles, with a further condition on their wave function. -/
def Particles.restrict {N : ℕ} (S : Particles N) (P : ((Fin N → Space) → ℝ) → Prop) : Particles N :=
  { S with Allowed := fun ψ => S.Allowed ψ ∧ P ψ }

/-- The same particles, with `V` added to their potential energy. -/
def Particles.perturb {N : ℕ} (S : Particles N) (V : (Fin N → Space) → ℝ) : Particles N :=
  { S with potential := fun x => S.potential x + V x }

/-- The energy levels, by the min-max principle. They are counted from 0, with multiplicity. -/
noncomputable def Particles.level {N : ℕ} (S : Particles N) (k : ℕ) : ℝ :=
  sInf {E | ∃ ψ : Fin (k + 1) → (Fin N → Space) → ℝ, ∀ c : Fin (k + 1) → ℝ, ∑ a, c a ^ 2 = 1 →
    S.IsState (∑ a, c a • ψ a) ∧ S.energy (∑ a, c a • ψ a) ≤ E}

noncomputable def mean {N : ℕ} (f ψ : (Fin N → Space) → ℝ) : ℝ :=
  ∫ x, f x * ψ x ^ 2

/-- The value of `A` in the ground state, or its least value if there are several: the lower limit of
`A ψ` as the energy of `ψ` tends to the lowest. -/
noncomputable def Particles.groundValue {N : ℕ} (S : Particles N) (A : ((Fin N → Space) → ℝ) → ℝ) : ℝ :=
  sSup {a | ∃ ε > 0, ∀ ψ, S.IsState ψ → S.energy ψ ≤ S.groundEnergy + ε → a ≤ A ψ}

noncomputable def nuclei : List (ℝ × Space) :=
  [(1, !₂[-1.626, 1.301, 0]), (1, !₂[-0.079, 0.182, 0]), (1, !₂[1.411, 1.968, 0]),
   (1, !₂[-0.813, -1.652, 0]), (1, !₂[1.107, -1.799, 0])]

noncomputable def quantity : ℝ :=
  (molecule 1 1 nuclei).groundEnergy

def Claim (bound : ℝ) : Prop :=
  bound ≤ quantity
```

## Numerical facts

These assertions were checked in ball arithmetic. The proof assumes them, as the proposition `Facts` about exact real numbers, with their definitions in the namespace `Numerics`. A body of `...` stands for an array in the certificate.

```python
# Left out here: 33 repetitive lines, which define qm_gauss_derivative, qm_gauss_coefficient, qm_boys_down, qm_hermite_coulomb, ns, al, ce, dg, cn.

def cp(s: Nat) -> Nat: ...
def ex(m: Nat, k: Nat) -> Nat: ...
def tg(m: Nat, u: Nat) -> Nat: ...
def rawc(f: Nat, m: Nat, k: Nat) -> Real: ...
def off(s: Nat) -> Nat: ...
def XX(a: Nat, k: Nat) -> Real:
    return (real(-1.626) if a == 0 else real(-0.079) if a == 1 else real(1.411) if a == 2 else real(-0.813) if a == 3 else real(1.107)) if k == 0 else (real(1.301) if a == 0 else real(0.182) if a == 1 else real(1.968) if a == 2 else real(-1.652) if a == 3 else real(-1.799)) if k == 1 else real(0)
@table(60)
def gam(j: Nat) -> Real:
    return 1 if j == 0 else 0 if j == 1 else (real(j) - 1) / 2 * gam(j - 2)
@table(60, 60)
def bino(i: Nat, j: Nat) -> Real:
    return choose(i, j)
def PP(s: Nat, t: Nat, k: Nat) -> Real:
    return (al(s) * XX(ce(s), k) + al(t) * XX(ce(t), k)) / (al(s) + al(t))
def TT(c: Nat, s: Nat, t: Nat) -> Real:
    return (al(s) + al(t)) * sum((PP(s,t,k) - XX(c,k)) ** 2 for k in range(3))
def KK(s: Nat, t: Nat) -> Real:
    return exp(-(al(s)*al(t)/(al(s)+al(t))) * sum((XX(ce(s),k)-XX(ce(t),k))**2 for k in range(3)))
def lin(a: Real, b: Real, i: Nat, n: Nat) -> Real:
    return 0 if i < n else b ** n * a ** (i - n) * bino(i, n)
def m0(w: Nat, P: Real, C: Real) -> Real:
    return C if w == 2 else P
def m1(w: Nat, P: Real, C: Real) -> Real:
    return 0 if w == 0 else C - P if w == 1 else P - C
def BB(w: Nat, p: Real, T: Real, n: Nat) -> Real:
    return sqrt(pi / p) ** 3 * boys(n, 0) if w == 0 else 2 * pi / p * boys(n, T) if w == 1 else 2 * p * sqrt(pi / p) ** 3 * exp(-T) * boys(n, -T)
def lc(s: Nat, i: Nat, j: Nat, k: Nat, u: Nat) -> Real:
    e = real(i if u // 5 == 0 else j if u // 5 == 1 else k)
    a = al(s)
    A = XX(ce(s), u // 5)
    return -e * (e - 1) / 2 if u % 5 == 0 else -2 * a * A * e if u % 5 == 1 else a * (2 * e + 1) - 2 * a * a * A * A if u % 5 == 2 else 4 * a * a * A if u % 5 == 3 else -2 * a * a
def sft(e: Nat, k: Nat, u: Nat) -> Nat:
    return e + u % 5 - 2 if u // 5 == k and u != 11 and u != 13 else e
def cnt(f: Nat, s: Nat) -> Nat:
    return cn(s) if f < 6 else cn(s) + cp(s)
@table(6, ns(), 1400)
def c0(f: Nat, s: Nat, m: Nat) -> Real:
    return sum(rawc(f, off(s) + m, k) for k in range(4)) if m < cn(s) else 0
@table(ns(), 1400)
def c1(s: Nat, n: Nat) -> Real:
    return sum(c0(5,s,m) * lc(s,ex(m,0),ex(m,1),ex(m,2),u) if tg(m,u) == n else 0 for m in range(cn(s)) for u in range(15)) if n < cnt(6,s) else 0
def en() -> Real: ...
@table(8, ns(), 1400)
def co(f: Nat, s: Nat, m: Nat) -> Real:
    return c0(f,s,m) if f < 6 else c1(s,m) if f == 6 else c1(s,m) - en() * c0(5,s,m) - sum(c0(a,s,m) for a in range(5))
def cf(w: Nat, p: Real, P: Real, C: Real, i: Nat, n: Nat) -> Real:
    return sum(bino(i,j) * gam(j) * sum(lin(m0(w,1/p,0),m1(w,1/p,0),j//2,r) * lin(m0(w,P,C),m1(w,P,C),i-j,n-r) for r in range(min(n,j//2)+1)) if j % 2 == 0 else 0 for j in range(i+1))
def pairI(w: Nat, c: Nat, f: Nat, g: Nat, s: Nat, t: Nat) -> Real:
    L = dg(f,s) + dg(g,t) + 1
    p = al(s) + al(t)
    T = TT(c,s,t)
    @table(3)
    def P(k: Nat) -> Real:
        return PP(s,t,k)
    xx = 0 if w == 0 else T if w == 1 else -T
    ez = exp(-xx)
    top = boys(L-1,xx)
    pre = sqrt(pi / p) ** 3 if w == 0 else 2 * pi / p if w == 1 else 2 * p * sqrt(pi / p) ** 3 * exp(-T)
    @table(L)
    def B(n: Nat) -> Real:
        return BB(w,p,T,n) if w == 2 and 50 < T else pre * qm_boys_down(n,L-1-n,xx,ez,top)
    @table(L//2+1,L//2+1)
    def U(i: Nat, n: Nat) -> Real:
        return lin(m0(w,1/p,0),m1(w,1/p,0),i,n)
    @table(3,L)
    def Va(k: Nat, i: Nat) -> Real:
        return m0(w,P(k),XX(c,k)) ** i
    @table(3,L)
    def Vb(k: Nat, i: Nat) -> Real:
        return m1(w,P(k),XX(c,k)) ** i
    @table(3,L,L)
    def V(k: Nat, i: Nat, n: Nat) -> Real:
        return 0 if i < n else Vb(k,n) * Va(k,i-n) * bino(i,n)
    @table(3,L,L)
    def C(k: Nat, i: Nat, n: Nat) -> Real:
        return sum(bino(i,j) * gam(j) * sum(U(j//2,r) * V(k,i-j,n-r) for r in range(min(n,j//2)+1)) if j % 2 == 0 else 0 for j in range(i+1)) if n < i+1 else 0
    @table(L,L)
    def Z(k: Nat, n: Nat) -> Real:
        return sum(C(2,k,r) * B(n+r) for r in range(k+1)) if k+n < L and k % 2 == 0 else 0
    @table(L,L//2+1,L)
    def Y(j: Nat, k: Nat, n: Nat) -> Real:
        return sum(C(1,j,r) * Z(2*k,n+r) for r in range(j+1)) if j+2*k+n < L else 0
    @table(L,L,L//2+1)
    def M(i: Nat, j: Nat, k: Nat) -> Real:
        return sum(C(0,i,r) * Y(j,k,r) for r in range(i+1)) if i+j+2*k < L else 0
    return KK(s,t) * sum(co(f,s,m) * sum(co(g,t,n) * M(ex(m,0)+ex(n,0),ex(m,1)+ex(n,1),(ex(m,2)+ex(n,2))//2) for n in range(cnt(g,t))) for m in range(cnt(f,s)))
def full(w: Nat, c: Nat, f: Nat, g: Nat) -> Real:
    @table(ns())
    def R(s: Nat) -> Real:
        return sum(pairI(w,c,f,g,s,t) for t in range(ns()))
    return sum(R(s) for s in range(ns()))
def half(w: Nat, c: Nat, f: Nat) -> Real:
    @table(ns())
    def R(s: Nat) -> Real:
        return pairI(w,c,f,f,s,s) + 2 * sum(pairI(w,c,f,f,s,t) for t in range(s))
    return sum(R(s) for s in range(ns()))
assert all(0 < al(s) for s in range(ns()+90))
assert all(ex(m,0)+ex(m,1)+ex(m,2) <= dg(f,s) and ex(m,2) % 2 == 0 for f in range(8) for s in range(ns()) for m in range(cnt(f,s)))
assert all(tg(m,u) < cnt(6,s) and all(ex(tg(m,u),k) == sft(ex(m,k),k,u) for k in range(3)) for s in range(ns()) for m in range(cn(s)) for u in range(15))
def eg(m: Nat, k: Nat) -> Nat: ...
def gc(i: Nat, m: Nat) -> Real: ...
def gm(i: Nat) -> Real: ...
def gz(i: Nat) -> Real: ...
def kap() -> Real: ...
def th() -> Real: ...
def gs(a: Nat, m: Nat) -> Nat:
    return a * 18 + m // 35
@table(2,90,90,3,11,11)
def GC(w: Nat, s: Nat, t: Nat, k: Nat, i: Nat, n: Nat) -> Real:
    return cf(w,al(ns()+s)+al(ns()+t),PP(ns()+s,ns()+t,k),XX(s//18,k),i,n)
@table(2,90,90,11)
def GB(w: Nat, s: Nat, t: Nat, n: Nat) -> Real:
    return BB(w,al(ns()+s)+al(ns()+t),TT(s//18,ns()+s,ns()+t),n)
@table(2,90,90,11,11,11)
def GM(w: Nat, s: Nat, t: Nat, i: Nat, j: Nat, k: Nat) -> Real:
    return KK(ns()+s,ns()+t) * sum(GC(w,s,t,0,i,a) * sum(GC(w,s,t,1,j,b) * sum(GC(w,s,t,2,k,c) * GB(w,s,t,a+b+c) for c in range(k+1)) for b in range(j+1)) for a in range(i+1)) if i+j+k < 11 else 0
def GP(w: Nat, a: Nat, m: Nat, b: Nat, n: Nat) -> Real:
    return GM(w,gs(a,m),gs(b,n),eg(m,0)+eg(n,0),eg(m,1)+eg(n,1),eg(m,2)+eg(n,2))
@table(5,630,5,630)
def GA(a: Nat, m: Nat, b: Nat, n: Nat) -> Real:
    return sum(lc(ns()+gs(b,n),eg(n,0),eg(n,1),eg(n,2),u) * GM(0,gs(a,m),gs(b,n),eg(m,0)+sft(eg(n,0),0,u),eg(m,1)+sft(eg(n,1),1,u),eg(m,2)+sft(eg(n,2),2,u)) for u in range(15)) + kap()**2/2 * GP(0,a,m,b,n)
@table(5,630,275)
def GW(a: Nat, m: Nat, j: Nat) -> Real:
    return sum(gc(j,n) * GA(a,m,j//55,n) for n in range(630))
@table(275,275)
def GG(i: Nat, j: Nat) -> Real:
    return sum(gc(i,m) * GW(i//55,m,j) for m in range(630))
@table(630,275)
def GV(m: Nat, j: Nat) -> Real:
    return sum(gc(j,n) * GP(1,j//55,m,j//55,n) for n in range(630))
def GK(i: Nat, j: Nat) -> Real:
    return sum(gc(i,m) * GV(m,j) for m in range(630)) - 1/(6*kap()) * GG(i,j)
assert 0 < kap() and 0 < th() and 5*(1/(6*kap())) + 1.01*th() + 0.0052 <= 1
assert all(eg(m,0)+eg(m,1)+eg(m,2) <= 4 for m in range(630))
assert all(0 < gm(i) for i in range(275))
assert all(show(35/(6*kap()) - sum(GK(a*55+i,a*55+i) for i in range(55))) <= 0.00001 for a in range(5))
assert all(psd(55, lambda i, j: (gm(a*55+i) if i == j else 0) - GK(a*55+i,a*55+j)) for a in range(5))
assert all(psd(55, lambda i, j: (real(1) if i == j else 0) - GG(a*55+i,a*55+j)) for a in range(5))
assert psd(275, lambda i, j: (th()/gm(i) if i == j else 0) + gz(i)*gz(j) - GG(i,j))
nS = show(half(0,0,5))
nH = show(full(0,0,6,5) - sum(half(1,a,5) for a in range(5)))
nR = 9 * (show(half(0,0,7)/4) + sum(show(half(2,a,5) - 2*full(1,a,5,a) + half(0,0,a)) for a in range(5)))
rep = sum(1 / sqrt(sum((XX(a,k)-XX(b,k))**2 for k in range(3))) for a in range(5) for b in range(a))
lowb = real(1.37895699574772442835086)
assert lowb-rep < -(kap()**2/2) and nR+2*en()*nH-en()**2*nS+(lowb-rep)*(-(kap()**2/2))*nS < (lowb-rep+(-(kap()**2/2)))*nH and nH+rep*nS < 1.37895699574772480730743*nS
```

The certificate's arrays, by value or by size: ns = 809; al: 899; ce: 899; dg: 8 × 809; cn: 809; cp: 809; ex: 1729 × 3; tg: 1729 × 15; rawc: 6 × 25875 × 4; off: 809; en = -2.423424473238333; eg: 630 × 3; gc: 275 × 630; gm: 275; gz: 275; kap = 2.034999999999996; th = 0.5794055351481086.

The calls to `show` printed:

```text
[7.362849140130048167150449e-6 +/- 2.84e-31]
[7.362849139940383903715297e-6 +/- 4.41e-31]
[7.362849140161995532958592e-6 +/- 7.22e-32]
[7.362849140170721160417050e-6 +/- 4.56e-31]
[7.362849140029801401250265e-6 +/- 2.38e-31]
[1.000000000000000000000000 +/- 2e-29]
[-2.423424473238333425265587 +/- 2.20e-26]
[1.720593148414651616391927e-18 +/- 5.00e-45]
[1.665804228618118695008970e-18 +/- 2.30e-43]
[1.036763328911114705234759e-18 +/- 3.78e-43]
[1.896735456791328412309075e-18 +/- 4.20e-43]
[1.893078981574390892156303e-18 +/- 1.40e-43]
[6.642303743397310302018574e-18 +/- 6.87e-37]
```

## Proof

Comments that start with `-->` or `/->` are Lean's own output: what is new in the first goal and its hypotheses before the next tactic, apart from very long entries. In them, … is a subterm that hasn't changed since that goal or hypothesis was last shown.

```lean
-- Left out here: 1063 repetitive declarations (Config, unit, unitOf, …, Facts).
section
noncomputable section
namespace W
open QM Numerics Finset Real
def mm (v μ : ℝ) (i : ℕ) : ℝ := ∑ j ∈ range (i+1), if j%2=0 then bino i j * gam j * (v^(j/2)*μ^(i-j)) else 0
lemma ig {q : ℝ} (h : 0<q) (j : ℕ) : Integrable fun y : ℝ => y^j*exp (-q*y^2) := by
  simpa using integrable_rpow_mul_exp_neg_mul_sq h (s:=j) (by linarith [j.cast_nonneg (α:=ℝ)])
lemma g0 {q : ℝ} (h : 0<q) (j : ℕ) : ∫ y : ℝ, y^j*exp (-q*y^2) = if j%2=0 then √(π/q)*gam j*(1/q)^(j/2) else 0 := by
  have r (n : ℕ) : ∫ y : ℝ, y^(n+1)*exp (-q*y^2) = n/(2*q)*∫ y : ℝ, y^(n-1)*exp (-q*y^2) := by
    have a := (ig h (n-1)).const_mul n
    --> a : Integrable (fun x => ↑n * (x ^ (n - 1) * rexp (-q * x ^ 2))) volume
    have b := (ig h (n+1)).const_mul (2*q)
    --> b : Integrable (fun x => 2 * q * (x ^ (n + 1) * rexp (-q * x ^ 2))) volume
    have := integral_eq_zero_of_hasDerivAt_of_integrable (fun y => ((hasDerivAt_pow n y).fun_mul ((hasDerivAt_pow 2 y).const_mul (-q)).exp).congr_deriv (by simp; ring)) (a.sub b) (ig h n)
    --> this : ∫ (x : ℝ), ((fun x => ↑n * (x ^ (n - 1) * rexp (-q * x ^ 2))) - fun x => 2 * q * (x ^ (n + 1) * rexp (-q * x ^ 2))) x = 0
    rw [integral_sub' a b,integral_const_mul,integral_const_mul] at this
    --> this : (↑n * ∫ (a : ℝ), a ^ (n - 1) * rexp (-q * a ^ 2)) - 2 * q * ∫ (a : ℝ), a ^ (n + 1) * rexp (-q * a ^ 2) = 0
    rw [div_mul_eq_mul_div,eq_div_iff (by positivity)]; /-> ⊢ (∫ (y : ℝ), y ^ (n + 1) * rexp (-q * y ^ 2)) * (2 * q) = ↑n * ∫ (y : ℝ), y ^ (n - 1) * rexp (-q * y ^ 2) -/ linarith
  induction j using Nat.twoStepInduction with
  --> ⊢ ∫ (y : ℝ), y ^ 0 * rexp (-q * y ^ 2) = if 0 % 2 = 0 then √(π / q) * gam 0 * (1 / q) ^ (0 / 2) else 0
  | zero => rw [gam]; /-> ⊢ … = if 0 % 2 = 0 then (√(π / q) * if 0 = 0 then 1 else if 0 = 1 then 0 else (↑0 - 1) / 2 * gam (0 - 2)) * (1 / q) ^ (0 / 2) else 0 -/ simpa using integral_gaussian q
  --> ⊢ ∫ (y : ℝ), y ^ 1 * rexp (-q * y ^ 2) = if 1 % 2 = 0 then √(π / q) * gam 1 * (1 / q) ^ (1 / 2) else 0
  | one => simpa using r 0
  | more n a _ =>
    --> n : ℕ
    --> a : ∫ (y : ℝ), y ^ n * rexp (-q * y ^ 2) = if n % 2 = 0 then √(π / q) * gam n * (1 / q) ^ (n / 2) else 0
    --> a✝ : ∫ (y : ℝ), y ^ (n + 1) * rexp (-q * y ^ 2) = if (n + 1) % 2 = 0 then √(π / q) * gam (n + 1) * (1 / q) ^ ((n + 1) / 2) else 0
    --> ⊢ ∫ (y : ℝ), y ^ (n + 2) * rexp (-q * y ^ 2) = if (n + 2) % 2 = 0 then √(π / q) * gam (n + 2) * (1 / q) ^ ((n + 2) / 2) else 0
    rw [r,Nat.add_sub_cancel,a,gam.eq_1 (n+2)]
    --> ⊢ (↑(n + 1) / (2 * q) * if n % 2 = 0 then √(π / q) * gam n * (1 / q) ^ (n / 2) else 0) = if (n + 2) % 2 = 0 then (√(π / q) * if n + 2 = 0 then 1 else if n + 2 = 1 then 0 else (↑(n + 2) - 1) / 2 * gam (n + 2 - 2)) * (1 / q) ^ ((n + 2) / 2) else 0
    by_cases e : n%2=0 <;> simp [e]
    --> e : n % 2 = 0
    --> ⊢ (↑n + 1) / (2 * q) * (√(π / q) * gam n * (q ^ (n / 2))⁻¹) = √(π / q) * ((↑n + 2 - 1) / 2 * gam n) * (q ^ (n / 2 + 1))⁻¹
    ring
lemma g1 {q : ℝ} (h : 0<q) (μ : ℝ) (i : ℕ) : ∫ y : ℝ, y^i*exp (-q*(y-μ)^2) = √(π/q)*mm (1/q) μ i := by
  rw [← integral_add_right_eq_self _ μ]
  --> ⊢ ∫ (x : ℝ), (x + μ) ^ i * rexp (-q * (x + μ - μ) ^ 2) ∂volume = √(π / q) * mm (1 / q) μ i
  have (y : ℝ) : (y+μ)^i*exp (-q*(y+μ-μ)^2) = ∑ j ∈ range (i+1), (μ^(i-j)*i.choose j)*(y^j*exp (-q*y^2)) := by
    rw [add_pow,sum_mul]; congr! 1; /-> a✝ : x✝ ∈ range (i + 1)  ⊢ y ^ x✝ * μ ^ (i - x✝) * ↑(i.choose x✝) * rexp (-q * (y + μ - μ) ^ 2) = μ ^ (i - x✝) * ↑(i.choose x✝) * (y ^ x✝ * rexp (-q * y ^ 2)) -/ ring_nf
  simp only [this]
  --> ⊢ ∫ (x : ℝ), ∑ j ∈ range (i + 1), μ ^ (i - j) * ↑(i.choose j) * (x ^ j * rexp (-q * x ^ 2)) ∂volume = √(π / q) * mm (1 / q) μ i
  rw [integral_finsetSum _ fun j _ => (ig h j).const_mul _,mm,mul_sum]
  --> ⊢ ∑ i_1 ∈ range (i + 1), ∫ (a : ℝ), μ ^ (i - i_1) * ↑(i.choose i_1) * (a ^ i_1 * rexp (-q * a ^ 2)) = ∑ i_1 ∈ range (i + 1), √(π / q) * if i_1 % 2 = 0 then bino i i_1 * gam i_1 * ((1 / q) ^ (i_1 / 2) * μ ^ (i - i_1)) else 0
  congr! 1
  --> a✝ : x✝ ∈ range (i + 1)
  --> ⊢ ∫ (a : ℝ), μ ^ (i - x✝) * ↑(i.choose x✝) * (a ^ x✝ * rexp (-q * a ^ 2)) = √(π / q) * if x✝ % 2 = 0 then bino i x✝ * gam x✝ * ((1 / q) ^ (x✝ / 2) * μ ^ (i - x✝)) else 0
  rw [integral_const_mul,g0 h,bino]; /-> ⊢ (μ ^ (i - x✝) * ↑(i.choose x✝) * if x✝ % 2 = 0 then √(π / q) * gam x✝ * (1 / q) ^ (x✝ / 2) else 0) = √(π / q) * if x✝ % 2 = 0 then ↑(i.choose x✝) * gam x✝ * ((1 / q) ^ (x✝ / 2) * μ ^ (i - x✝)) else 0 -/ split_ifs <;> ring
def mo (i j k : ℕ) (x : Space) : ℝ := x 0^i*x 1^j*x 2^k
def ga (p : ℝ) (P : Space) (i j k : ℕ) (x : Space) : ℝ := mo i j k x*exp (-p*‖x-P‖^2)
lemma nsq (x y : Space) : ‖x-y‖^2=(x 0-y 0)^2+(x 1-y 1)^2+(x 2-y 2)^2 := by
  simp [EuclideanSpace.norm_sq_eq,Fin.sum_univ_three]
lemma tga {p : ℝ} (h : 0<p) (P i j k) : Trial (ga p P i j k) := by
  unfold ga mo; /-> ⊢ Trial fun x => x.ofLp 0 ^ i * x.ofLp 1 ^ j * x.ofLp 2 ^ k * rexp (-p * ‖x - P‖ ^ 2) -/ fun_prop (disch := positivity)
lemma g3 {q : ℝ} (h : 0<q) (P i j k) : ∫ x, ga q P i j k x = √(π/q)^3*(mm (1/q) (P 0) i*mm (1/q) (P 1) j*mm (1/q) (P 2) k) := by
  rw [← (PiLp.volume_preserving_toLp (Fin 3)).integral_comp (MeasurableEquiv.toLp 2 _).measurableEmbedding]
  --> ⊢ ∫ (x : Fin 3 → ℝ), ga q P i j k (WithLp.toLp 2 x) ∂volume = …
  have := integral_fintype_prod_volume_eq_prod (fun (a : Fin 3) (y : ℝ) => y^(![i,j,k] a)*exp (-q*(y-P a)^2))
  --> this : ∫ (x : Fin 3 → ℝ), ∏ i_1, x i_1 ^ ![i, j, k] i_1 * rexp (-q * (x i_1 - P.ofLp i_1) ^ 2) = ∏ i_1, ∫ (x : ℝ), x ^ ![i, j, k] i_1 * rexp (-q * (x - P.ofLp i_1) ^ 2)
  simp only [g1 h,Fin.prod_univ_three] at this
  --> this : ∫ (x : Fin 3 → ℝ), x 0 ^ ![i, j, k] 0 * rexp (-q * (x 0 - P.ofLp 0) ^ 2) * (x 1 ^ ![i, j, k] 1 * rexp (-q * (x 1 - P.ofLp 1) ^ 2)) * (x 2 ^ ![i, j, k] 2 * rexp (-q * (x 2 - P.ofLp 2) ^ 2)) = √(π / q) * mm (1 / q) (P.ofLp 0) (![i, j, k] 0) * (√(π / q) * mm (1 / q) (P.ofLp 1) (![i, j, k] 1)) * (√(π / q) * mm (1 / q) (P.ofLp 2) (![i, j, k] 2))
  refine Eq.trans ?_ (this.trans ?_)
  --> ⊢ … = ∫ (x : Fin 3 → ℝ), x 0 ^ ![i, j, k] 0 * rexp (-q * (x 0 - P.ofLp 0) ^ 2) * (x 1 ^ ![i, j, k] 1 * rexp (-q * (x 1 - P.ofLp 1) ^ 2)) * (x 2 ^ ![i, j, k] 2 * rexp (-q * (x 2 - P.ofLp 2) ^ 2))
  · congr 1; ext x; simp [ga,mo,nsq,mul_add,exp_add]; /-> x : Fin 3 → ℝ  ⊢ x 0 ^ i * x 1 ^ j * x 2 ^ k * (rexp (-(q * (x 0 - P.ofLp 0) ^ 2)) * rexp (-(q * (x 1 - P.ofLp 1) ^ 2)) * rexp (-(q * (x 2 - P.ofLp 2) ^ 2))) = x 0 ^ i * rexp (-(q * (x 0 - P.ofLp 0) ^ 2)) * (x 1 ^ j * rexp (-(q * (x 1 - P.ofLp 1) ^ 2))) * (x 2 ^ k * rexp (-(q * (x 2 - P.ofLp 2) ^ 2))) -/ ring
  --> ⊢ √(π / q) * mm (1 / q) (P.ofLp 0) (![i, j, k] 0) * (√(π / q) * mm (1 / q) (P.ofLp 1) (![i, j, k] 1)) * (√(π / q) * mm (1 / q) (P.ofLp 2) (![i, j, k] 2)) = …
  · simp; /-> ⊢ √(π / q) * mm q⁻¹ (P.ofLp 0) i * (√(π / q) * mm q⁻¹ (P.ofLp 1) j) * (√(π / q) * mm q⁻¹ (P.ofLp 2) k) = √(π / q) ^ 3 * (mm q⁻¹ (P.ofLp 0) i * mm q⁻¹ (P.ofLp 1) j * mm q⁻¹ (P.ofLp 2) k) -/ ring
def pc (a b : ℝ) (A B : Space) : Space := .toLp 2 fun k => (a*A k+b*B k)/(a+b)
lemma gp {a b : ℝ} (h : 0<a+b) (A B x : Space) : exp (-a*‖x-A‖^2)*exp (-b*‖x-B‖^2)=exp (-(a*b/(a+b))*‖A-B‖^2)*exp (-(a+b)*‖x-pc a b A B‖^2) := by
  simp only [← exp_add,nsq,pc]; congr 1; field
def m3 (p : ℝ) (P C : Space) (i j k : ℕ) (u : ℝ) := mm ((1-u)/p) (P 0+(C 0-P 0)*u) i*mm ((1-u)/p) (P 1+(C 1-P 1)*u) j*mm ((1-u)/p) (P 2+(C 2-P 2)*u) k
lemma g4 {p u : ℝ} (h : 0<p) (hu : 0<1-u) (P C i j k) : ∫ x, exp (-(p*u/(1-u))*‖x-C‖^2)*ga p P i j k x = (√(π/p)*√(1-u))^3*exp (-(p*‖P-C‖^2)*u)*m3 p P C i j k u := by
  have e : p+p*u/(1-u)=p/(1-u) := by field
  have q : 0<p+p*u/(1-u) := by rw [e]; /-> ⊢ 0 < p / (1 - u) -/ positivity
  have (x : Space) : exp (-(p*u/(1-u))*‖x-C‖^2)*ga p P i j k x = exp (-(p*‖P-C‖^2)*u)*ga (p+p*u/(1-u)) (pc p (p*u/(1-u)) P C) i j k x := by
    rw [show -(p*‖P-C‖^2)*u = -(p*(p*u/(1-u))/(p+p*u/(1-u)))*‖P-C‖^2 by rw [e]; /-> ⊢ -(p * ‖P - C‖ ^ 2) * u = -(p * (p * u / (1 - u)) / (p / (1 - u))) * ‖P - C‖ ^ 2 -/ field]
    --> ⊢ … = rexp (-(p * (p * u / (1 - u)) / (p + p * u / (1 - u))) * ‖P - C‖ ^ 2) * …
    unfold ga; /-> ⊢ … * (mo i j k x * rexp (-p * ‖x - P‖ ^ 2)) = … * (mo i j k x * rexp (-(p + p * u / (1 - u)) * ‖x - pc p (p * u / (1 - u)) P C‖ ^ 2)) -/ linear_combination mo i j k x*gp q P C x
  have c (a) : pc p (p*u/(1-u)) P C a=P a+(C a-P a)*u := by simp only [pc,e]; /-> ⊢ (p * P.ofLp a + p * u / (1 - u) * C.ofLp a) / (p / (1 - u)) = P.ofLp a + (C.ofLp a - P.ofLp a) * u -/ field
  simp only [this,integral_const_mul,g3 q,c]
  --> ⊢ rexp (-(p * ‖P - C‖ ^ 2) * u) * (√(π / (p + p * u / (1 - u))) ^ 3 * (mm (1 / (p + p * u / (1 - u))) (P.ofLp 0 + (C.ofLp 0 - P.ofLp 0) * u) i * mm (1 / (p + p * u / (1 - u))) (P.ofLp 1 + (C.ofLp 1 - P.ofLp 1) * u) j * mm (1 / (p + p * u / (1 - u))) (P.ofLp 2 + (C.ofLp 2 - P.ofLp 2) * u) k)) = …
  rw [e,one_div_div,show π/(p/(1-u))=π/p*(1-u) by field,sqrt_mul' _ hu.le,m3]; /-> ⊢ rexp (-(p * ‖P - C‖ ^ 2) * u) * ((√(π / p) * √(1 - u)) ^ 3 * (mm ((1 - u) / p) … i * mm ((1 - u) / p) … j * mm ((1 - u) / p) … k)) = … * (mm ((1 - u) / p) (P.ofLp 0 + (C.ofLp 0 - P.ofLp 0) * u) i * mm ((1 - u) / p) (P.ofLp 1 + (C.ofLp 1 - P.ofLp 1) * u) j * mm ((1 - u) / p) (P.ofLp 2 + (C.ofLp 2 - P.ofLp 2) * u) k) -/ ring
lemma fub {V f : Space → ℝ} (C : Space) (k s : ℝ → ℝ) (mk : Measurable k) (ms : Measurable s) (mf : Measurable f) (hi : Integrable fun x => V x*f x) (hk : ∀ v ∈ Set.Ioo (0:ℝ) 1, 0≤k v)
    (h : ∀ x, 0<‖x-C‖ → V x≠0 ∧ ∫ v in Set.Ioo (0:ℝ) 1, k v*exp (-s v*‖x-C‖^2) = V x) :
    ∫ x, V x*f x = ∫ v in Set.Ioo (0:ℝ) 1, k v*∫ x, exp (-s v*‖x-C‖^2)*f x := by
  have a := (volume.ae_ne C).mono fun x hx => h x (norm_pos_iff.2 (sub_ne_zero.2 hx))
  --> a : ∀ᵐ (x : Space), V x ≠ 0 ∧ ∫ (v : ℝ) in Set.Ioo 0 1, k v * rexp (-s v * ‖x - C‖ ^ 2) = V x
  simp only [← integral_const_mul,← mul_assoc]
  --> ⊢ ∫ (x : Space), V x * f x = ∫ (v : ℝ) in Set.Ioo 0 1, ∫ (a : Space), k v * rexp (-s v * ‖a - C‖ ^ 2) * f a
  rw [← integral_integral_swap (f:=fun x v => k v*exp (-s v*‖x-C‖^2)*f x)]
  --> ⊢ ∫ (x : Space), V x * f x = ∫ (x : Space), ∫ (y : ℝ) in Set.Ioo 0 1, k y * rexp (-s y * ‖x - C‖ ^ 2) * f x ∂volume ∂volume
  · exact integral_congr_ae (a.mono fun x hx => by simp only [integral_mul_const,hx.2])
  --> ⊢ Integrable (Function.uncurry fun x v => k v * rexp (-s v * ‖x - C‖ ^ 2) * f x) (volume.prod (volume.restrict (Set.Ioo 0 1)))
  refine (integrable_prod_iff (Measurable.aestronglyMeasurable (by unfold Function.uncurry; fun_prop))).2 ⟨a.mono fun x hx => ?_,hi.norm.congr (a.mono fun x hx => ?_)⟩
  --> x : Space;  hx : V x ≠ 0 ∧ ∫ (v : ℝ) in Set.Ioo 0 1, k v * rexp (-s v * ‖x - C‖ ^ 2) = V x
  --> ⊢ Integrable (fun y => Function.uncurry (fun x v => …) (x, y)) (volume.restrict (Set.Ioo 0 1))
  · exact (Integrable.of_integral_ne_zero (hx.2.trans_ne hx.1)).mul_const (f x)
  --> x : Space;  hx : V x ≠ 0 ∧ ∫ (v : ℝ) in Set.Ioo 0 1, k v * rexp (-s v * ‖x - C‖ ^ 2) = V x
  --> ⊢ (fun a => ‖V a * f a‖) x = (fun x => ∫ (y : ℝ) in Set.Ioo 0 1, ‖Function.uncurry (fun x v => …) (x, y)‖ ∂volume) x
  · have n v hv := mul_nonneg (hk v hv) (exp_pos (-s v*‖x-C‖^2)).le
    --> n : ∀ v ∈ Set.Ioo 0 1, 0 ≤ k v * rexp (-s v * ‖x - C‖ ^ 2)
    simp only [Function.uncurry,norm_mul _ (f x),integral_mul_const]
    --> ⊢ ‖V x‖ * ‖f x‖ = (∫ (a : ℝ) in Set.Ioo 0 1, ‖k a * rexp (-s a * ‖x - C‖ ^ 2)‖ ∂volume) * ‖f x‖
    rw [← hx.2,norm_of_nonneg (setIntegral_nonneg measurableSet_Ioo n)]
    --> ⊢ (∫ (x_1 : ℝ) in Set.Ioo 0 1, k x_1 * rexp (-s x_1 * ‖x - C‖ ^ 2) ∂volume) * ‖f x‖ = …
    congr 1
    --> ⊢ ∫ (x_1 : ℝ) in Set.Ioo 0 1, k x_1 * rexp (-s x_1 * ‖x - C‖ ^ 2) ∂volume = ∫ (a : ℝ) in Set.Ioo 0 1, ‖k a * rexp (-s a * ‖x - C‖ ^ 2)‖ ∂volume
    exact setIntegral_congr_fun measurableSet_Ioo fun v hv => (norm_of_nonneg (n v hv)).symm
lemma sb (f d g F : ℝ → ℝ) (h : ∀ v, 0<v → v<1 → HasDerivAt f (d v) v ∧ 0<f v ∧ g (f v)=v) (H : ∀ t>0, (0<g t ∧ g t<1) ∧ f (g t)=t) : ∫ t in Set.Ioi 0, F t = ∫ v in Set.Ioo 0 1, |d v| * F (f v) := by
  have : Set.Ioi 0=f '' Set.Ioo 0 1 := Set.ext fun t => ⟨fun a => ⟨_,H t a⟩,fun ⟨v,a,b⟩ => b ▸ (h v a.1 a.2).2.1⟩
  rw [this]
  --> ⊢ ∫ (t : ℝ) in f '' Set.Ioo 0 1, F t = ∫ (v : ℝ) in Set.Ioo 0 1, |d v| * F (f v)
  exact integral_image_eq_integral_abs_deriv_smul measurableSet_Ioo (fun v a => (h v a.1 a.2).1.hasDerivWithinAt) (Set.LeftInvOn.injOn (f₁':=g) fun v a => (h v a.1 a.2).2.2) F
lemma k1 {p r : ℝ} (h : 0<p) (hr : 0<r) : ∫ v in Set.Ioo (0:ℝ) 1, 2/√π*√p/√(1-v^2)^3*exp (-(p*v^2/(1-v^2))*r^2)=1/r := …  -- left out, as it's proved elsewhere
lemma k2 {p r : ℝ} (h : 0<p) (hr : 0<r) : ∫ v in Set.Ioo (0:ℝ) 1, 2*p/v^3*exp (-(p*(1-v^2)/(1-(1-v^2)))*r^2)=1/r*(1/r) := by
  have c := integral_exp_mul_Ioi (a:= -(p*r^2)) (neg_neg_of_pos (by positivity)) 0
  --> c : ∫ (x : ℝ) in Set.Ioi 0, rexp (-(p * r ^ 2) * x) = -rexp (-(p * r ^ 2) * 0) / -(p * r ^ 2)
  rw [sb (fun v => (1-v^2)/v^2) (fun v => -(2/v^3)) (fun t => √(1/(1+t)))] at c
  --> c : ∫ (v : ℝ) in Set.Ioo 0 1, |(-(2 / v ^ 3))| * rexp (-(p * r ^ 2) * ((1 - v ^ 2) / v ^ 2)) = …
  · rw [show 1/r*(1/r)=p*(-exp (-(p*r^2)*0)/ -(p*r^2)) by simp; field,← c,← integral_const_mul]
    --> ⊢ … = ∫ (a : ℝ) in Set.Ioo 0 1, p * (|(-(2 / a ^ 3))| * rexp (-(p * r ^ 2) * ((1 - a ^ 2) / a ^ 2)))
    refine setIntegral_congr_fun measurableSet_Ioo fun v ⟨a,b⟩ => ?_
    --> v : ℝ;  x✝ : v ∈ Set.Ioo 0 1;  a : 0 < v;  b : v < 1
    --> ⊢ … = p * (|(-(2 / v ^ 3))| * rexp (-(p * r ^ 2) * ((1 - v ^ 2) / v ^ 2)))
    rw [abs_neg,abs_of_pos (by positivity),sub_sub_cancel]; /-> ⊢ 2 * p / v ^ 3 * rexp (-(p * (1 - v ^ 2) / v ^ 2) * r ^ 2) = p * (2 / v ^ 3 * …) -/ ring_nf
  --> ⊢ ∀ (v : ℝ), 0 < v → v < 1 → HasDerivAt (fun v => (1 - v ^ 2) / v ^ 2) (-(2 / v ^ 3)) v ∧ 0 < (1 - v ^ 2) / v ^ 2 ∧ √(1 / (1 + (1 - v ^ 2) / v ^ 2)) = v
  · intro v a b
    --> v : ℝ;  a : 0 < v;  b : v < 1
    have : 0<1-v^2 := by nlinarith
    refine ⟨(((hasDerivAt_pow 2 v).const_sub 1).fun_div (hasDerivAt_pow 2 v) (by positivity)).congr_deriv (by norm_num; field),by positivity,?_⟩
    --> ⊢ √(1 / (1 + (1 - v ^ 2) / v ^ 2)) = v
    rw [show 1+(1-v^2)/v^2=1/v^2 by field,one_div_one_div,sqrt_sq a.le]
  --> ⊢ ∀ t > 0, (0 < √(1 / (1 + t)) ∧ √(1 / (1 + t)) < 1) ∧ (1 - √(1 / (1 + t)) ^ 2) / √(1 / (1 + t)) ^ 2 = t
  · intro t a
    --> t : ℝ;  a : t > 0
    refine ⟨⟨by positivity,?_⟩,?_⟩
    --> ⊢ √(1 / (1 + t)) < 1
    · rw [sqrt_lt' one_pos,div_lt_iff₀] <;> linarith
    --> ⊢ (1 - √(1 / (1 + t)) ^ 2) / √(1 / (1 + t)) ^ 2 = t
    · rw [sq_sqrt (by positivity)]; /-> ⊢ (1 - 1 / (1 + t)) / (1 / (1 + t)) = t -/ field
section
open Polynomial
lemma lin_eq (a b : ℝ) (i n : ℕ) : lin a b i n=((C b*X+C a)^i).coeff n := by
  rw [show (C b*X+C a)^i=((X+C a)^i).comp (C b*X) by simp,comp_C_mul_X_coeff,coeff_X_add_C_pow,lin,bino]
  --> ⊢ (if i < n then 0 else b ^ n * a ^ (i - n) * ↑(i.choose n)) = a ^ (i - n) * ↑(i.choose n) * b ^ n
  split_ifs with h
  --> h : i < n  ⊢ 0 = a ^ (i - n) * ↑(i.choose n) * b ^ n
  · simp [Nat.choose_eq_zero_of_lt h]
  --> h : ¬i < n  ⊢ b ^ n * a ^ (i - n) * ↑(i.choose n) = a ^ (i - n) * ↑(i.choose n) * b ^ n
  · ring
lemma cf_eq (w : ℕ) (p P Q u : ℝ) (i : ℕ) : mm (m1 w (1/p) 0*u+m0 w (1/p) 0) (m1 w P Q*u+m0 w P Q) i=∑ n ∈ range (i+1), cf w p P Q i n*u^n := by
  let F : ℝ[X] := ∑ j ∈ range (i+1), if j%2=0 then C (bino i j*gam j)*((C (m1 w (1/p) 0)*X+C (m0 w (1/p) 0))^(j/2)*(C (m1 w P Q)*X+C (m0 w P Q))^(i-j)) else 0
  have d : F.natDegree ≤ i := natDegree_sum_le_of_forall_le _ _ fun j hj => by
    --> j : ℕ;  hj : j ∈ range (i + 1)
    --> ⊢ (if j % 2 = 0 then C (bino i j * gam j) * ((C (m1 w (1 / p) 0) * X + C (m0 w (1 / p) 0)) ^ (j / 2) * (C (m1 w P Q) * X + C (m0 w P Q)) ^ (i - j)) else 0).natDegree ≤ i
    split_ifs
    --> h✝ : j % 2 = 0  ⊢ (C (bino i j * gam j) * …).natDegree ≤ i
    · refine (natDegree_C_mul_le _ _).trans ((natDegree_mul_le_of_le (natDegree_pow_le_of_le _ natDegree_linear_le) (natDegree_pow_le_of_le _ natDegree_linear_le)).trans ?_)
      --> ⊢ j / 2 * 1 + (i - j) * 1 ≤ i
      grind
    --> h✝ : ¬j % 2 = 0  ⊢ natDegree 0 ≤ i
    · simp
  refine Eq.trans ?_ ((eval_eq_sum_range' (Nat.lt_succ_of_le d) u).trans (sum_congr rfl fun n _ => ?_))
  --> ⊢ mm (m1 w (1 / p) 0 * u + m0 w (1 / p) 0) (m1 w P Q * u + m0 w P Q) i = eval u F
  · simp [F,mm,eval_finset_sum,apply_ite (eval u)]
  --> n : ℕ;  x✝ : n ∈ range (i + 1)  ⊢ F.coeff n * u ^ n = cf w p P Q i n * u ^ n
  congr 1
  --> ⊢ F.coeff n = cf w p P Q i n
  simp only [F,cf,finset_sum_coeff]
  --> ⊢ ∑ b ∈ range (i + 1), (if b % 2 = 0 then C (bino i b * gam b) * ((C (m1 w (1 / p) 0) * X + C (m0 w (1 / p) 0)) ^ (b / 2) * (C (m1 w P Q) * X + C (m0 w P Q)) ^ (i - b)) else 0).coeff n = ∑ j ∈ range (i + 1), if j % 2 = 0 then bino i j * gam j * ∑ r ∈ range (min n (j / 2) + 1), lin (m0 w (1 / p) 0) (m1 w (1 / p) 0) (j / 2) r * lin (m0 w P Q) (m1 w P Q) (i - j) (n - r) else 0
  refine sum_congr rfl fun j _ => ?_
  --> j : ℕ;  x✝ : j ∈ range (i + 1)
  --> ⊢ (if j % 2 = 0 then C (bino i j * gam j) * (… ^ (j / 2) * (C (m1 w P Q) * X + C (m0 w P Q)) ^ (i - j)) else 0).coeff n = …
  split_ifs
  --> h✝ : j % 2 = 0  ⊢ (C (bino i j * gam j) * …).coeff n = …
  · rw [coeff_C_mul,coeff_mul,Nat.sum_antidiagonal_eq_sum_range_succ_mk]
    --> ⊢ bino i j * gam j * ∑ k ∈ range n.succ, (… ^ (j / 2)).coeff (k, n - k).1 * ((C (m1 w P Q) * X + C (m0 w P Q)) ^ (i - j)).coeff (k, n - k).2 = …
    simp only [← lin_eq,Nat.cast_one,Nat.cast_zero]
    --> ⊢ bino i j * gam j * ∑ x ∈ range n.succ, lin (m0 w (1 / p) 0) (m1 w (1 / p) 0) (j / 2) x * lin (m0 w P Q) (m1 w P Q) (i - j) (n - x) = …
    congr 1
    --> ⊢ ∑ x ∈ range n.succ, lin (m0 w (1 / p) 0) (m1 w (1 / p) 0) (j / 2) x * lin (m0 w P Q) (m1 w P Q) (i - j) (n - x) = ∑ r ∈ range (min n (j / 2) + 1), lin (m0 w (1 / p) 0) (m1 w (1 / p) 0) (j / 2) r * lin (m0 w P Q) (m1 w P Q) (i - j) (n - r)
    refine (sum_subset (by intro r; grind) fun r a b => ?_).symm
    --> r : ℕ;  a : r ∈ range n.succ;  b : r ∉ range (min n (j / 2) + 1)
    --> ⊢ lin (m0 w (1 / p) 0) (m1 w (1 / p) 0) (j / 2) r * lin (m0 w P Q) (m1 w P Q) (i - j) (n - r) = 0
    rw [lin,if_pos (by grind)]; /-> ⊢ 0 * lin (m0 w P Q) (m1 w P Q) (i - j) (n - r) = 0 -/ simp
  --> h✝ : ¬j % 2 = 0  ⊢ coeff 0 n = 0
  · simp
end
def wt (w : ℕ) (C x : Space) : ℝ := if w=0 then 1 else if w=1 then 1/‖x-C‖ else 1/‖x-C‖*(1/‖x-C‖)
@[fun_prop] lemma wwt (w C) : Weight (wt w C) := by unfold wt; /-> ⊢ Weight fun x => if w = 0 then 1 else if w = 1 then 1 / ‖x - C‖ else 1 / ‖x - C‖ * (1 / ‖x - C‖) -/ split_ifs <;> fun_prop
def tri (w : ℕ) (p : ℝ) (P C : Space) (i j k : ℕ) (B : ℕ → ℝ) := ∑ a ∈ range (i+1), cf w p (P 0) (C 0) i a*∑ b ∈ range (j+1), cf w p (P 1) (C 1) j b*∑ c ∈ range (k+1), cf w p (P 2) (C 2) k c*B (a+b+c)
lemma tri_eq {w} (hw : w<3) (p P C i j k) (K T : ℝ) : tri w p P C i j k (fun n => K*boys n T)=∫ v in Set.Ioo (0:ℝ) 1, K*exp (-T*v^2)*m3 p P C i j k (if w=0 then 0 else if w=1 then v^2 else 1-v^2) := by
  have I (f : ℝ → ℝ) (h : Continuous f) : Integrable f (volume.restrict (Set.Ioo 0 1)) := h.integrableOn_Icc.mono_set Set.Ioo_subset_Icc_self
  trans ∫ v in Set.Ioo (0:ℝ) 1, tri w p P C i j k (fun n => K*(v^(2*n)*exp (-T*v^2)))
  --> ⊢ … = ∫ (v : ℝ) in Set.Ioo 0 1, tri w p P C i j k fun n => K * (v ^ (2 * n) * rexp (-T * v ^ 2))
  · simp (disch := intros; apply I; fun_prop) only [tri,integral_finsetSum,integral_const_mul]
    simp [boys,intervalIntegral.integral_of_le,integral_Ioc_eq_integral_Ioo]
  --> ⊢ (∫ (v : ℝ) in Set.Ioo 0 1, tri w p P C i j k fun n => K * (v ^ (2 * n) * rexp (-T * v ^ 2))) = …
  congr 1; ext v
  --> v : ℝ  ⊢ (tri w p P C i j k …) = …
  have (P Q : ℝ) (i : ℕ) : mm ((1-(if w=0 then 0 else if w=1 then v^2 else 1-v^2))/p) (P+(Q-P)*(if w=0 then 0 else if w=1 then v^2 else 1-v^2)) i = ∑ n ∈ range (i+1), cf w p P Q i n*(v^2)^n := by
    rw [← cf_eq]; /-> ⊢ … = mm (m1 w (1 / p) 0 * v ^ 2 + m0 w (1 / p) 0) (m1 w P Q * v ^ 2 + m0 w P Q) i -/ congr 1 <;> interval_cases w <;> simp [m0,m1] <;> ring
  simp only [m3,this,tri,mul_assoc]
  simp only [sum_mul]; simp only [mul_sum]
  congr! 3; ring
lemma mom {w} (hw : w<3) {p : ℝ} (h : 0<p) (P C i j k) : ∫ x, wt w C x*ga p P i j k x=tri w p P C i j k (BB w p (p*‖P-C‖^2)) := by
  have t := tga h P i j k
  --> t : Trial (ga p P i j k)
  have I : Integrable fun x => wt w C x*ga p P i j k x := by fun_prop
  have m : Measurable (ga p P i j k) := by unfold ga mo; /-> ⊢ Measurable fun x => x.ofLp 0 ^ i * x.ofLp 1 ^ j * x.ofLp 2 ^ k * rexp (-p * ‖x - P‖ ^ 2) -/ fun_prop
  have E := tri_eq hw p P C i j k
  --> E : ∀ (K T : ℝ), (tri w p P C i j k fun n => K * boys n T) = ∫ (v : ℝ) in Set.Ioo 0 1, K * rexp (-T * v ^ 2) * m3 p P C i j k (if w = 0 then 0 else if w = 1 then v ^ 2 else 1 - v ^ 2)
  unfold BB
  --> ⊢ … = tri w p P C i j k fun n => if w = 0 then √(π / p) ^ 3 * boys n 0 else if w = 1 then 2 * π / p * boys n (p * ‖P - C‖ ^ 2) else 2 * p * √(π / p) ^ 3 * rexp (-(p * ‖P - C‖ ^ 2)) * boys n (-(p * ‖P - C‖ ^ 2))
  interval_cases w <;> simp only [if_true,OfNat.ofNat_ne_zero,OfNat.ofNat_ne_one,one_ne_zero,if_false] <;> rw [E]
  --> hw : 0 < 3;  I : Integrable (fun x => wt 0 C x * ga p P i j k x) volume
  --> E : ∀ (K T : ℝ), (tri 0 p P C i j k fun n => K * boys n T) = ∫ (v : ℝ) in Set.Ioo 0 1, K * rexp (-T * v ^ 2) * m3 p P C i j k (if 0 = 0 then 0 else if 0 = 1 then v ^ 2 else 1 - v ^ 2)
  --> ⊢ ∫ (x : Space), wt 0 C x * ga p P i j k x = ∫ (v : ℝ) in Set.Ioo 0 1, √(π / p) ^ 3 * rexp (-0 * v ^ 2) * m3 p P C i j k (if 0 = 0 then 0 else if 0 = 1 then v ^ 2 else 1 - v ^ 2)
  · simp [wt,g3 h,m3]
  --> hw : 1 < 3;  I : Integrable (fun x => wt 1 C x * ga p P i j k x) volume
  --> E : ∀ (K T : ℝ), (tri 1 p P C i j k fun n => K * boys n T) = ∫ (v : ℝ) in Set.Ioo 0 1, K * rexp (-T * v ^ 2) * m3 p P C i j k (if 1 = 0 then 0 else if 1 = 1 then v ^ 2 else 1 - v ^ 2)
  --> ⊢ ∫ (x : Space), wt 1 C x * ga p P i j k x = ∫ (v : ℝ) in Set.Ioo 0 1, 2 * π / p * rexp (-(p * ‖P - C‖ ^ 2) * v ^ 2) * m3 p P C i j k (if 1 = 0 then 0 else if 1 = 1 then v ^ 2 else 1 - v ^ 2)
  · rw [fub C (fun v => 2/√π*√p/√(1-v^2)^3) (fun v => p*v^2/(1-v^2)) (by fun_prop) (by fun_prop) m I (by intros; positivity) fun x hx => ⟨(one_div_pos.2 hx).ne',k1 h hx⟩]
    --> ⊢ ∫ (v : ℝ) in Set.Ioo 0 1, 2 / √π * √p / √(1 - v ^ 2) ^ 3 * ∫ (x : Space), rexp (-(p * v ^ 2 / (1 - v ^ 2)) * ‖x - C‖ ^ 2) * ga p P i j k x = …
    refine setIntegral_congr_fun measurableSet_Ioo fun v ⟨a,b⟩ => ?_
    --> v : ℝ;  x✝ : v ∈ Set.Ioo 0 1;  a : 0 < v;  b : v < 1
    --> ⊢ 2 / √π * √p / √(1 - v ^ 2) ^ 3 * ∫ (x : Space), rexp (-(p * v ^ 2 / (1 - v ^ 2)) * ‖x - C‖ ^ 2) * ga p P i j k x = 2 * π / p * rexp (-(p * ‖P - C‖ ^ 2) * v ^ 2) * m3 p P C i j k (if 1 = 0 then 0 else if 1 = 1 then v ^ 2 else 1 - v ^ 2)
    have : 0<1-v^2 := by nlinarith
    rw [g4 h this,sqrt_div pi_pos.le]; simp; field_simp
    --> ⊢ √π ^ 2 * p * m3 p P C i j k (v ^ 2) = √p ^ 2 * m3 p P C i j k (v ^ 2) * π
    rw [sq_sqrt h.le,sq_sqrt pi_pos.le]; /-> ⊢ π * p * m3 p P C i j k (v ^ 2) = p * m3 p P C i j k (v ^ 2) * π -/ ring
  --> hw : 2 < 3;  I : Integrable (fun x => wt 2 C x * ga p P i j k x) volume
  --> E : ∀ (K T : ℝ), (tri 2 p P C i j k fun n => K * boys n T) = ∫ (v : ℝ) in Set.Ioo 0 1, K * rexp (-T * v ^ 2) * m3 p P C i j k (if 2 = 0 then 0 else if 2 = 1 then v ^ 2 else 1 - v ^ 2)
  --> ⊢ ∫ (x : Space), wt 2 C x * ga p P i j k x = ∫ (v : ℝ) in Set.Ioo 0 1, … * rexp (- -(p * ‖P - C‖ ^ 2) * v ^ 2) * m3 p P C i j k (if 2 = 0 then 0 else if 2 = 1 then v ^ 2 else 1 - v ^ 2)
  · rw [fub C (fun v => 2*p/v^3) (fun v => p*(1-v^2)/(1-(1-v^2))) (by fun_prop) (by fun_prop) m I (fun v ⟨a,_⟩ => by positivity) fun x hx => ⟨by simpa [wt] using hx,k2 h hx⟩]
    --> ⊢ ∫ (v : ℝ) in Set.Ioo 0 1, 2 * p / v ^ 3 * ∫ (x : Space), rexp (-(p * (1 - v ^ 2) / (1 - (1 - v ^ 2))) * ‖x - C‖ ^ 2) * ga p P i j k x = …
    refine setIntegral_congr_fun measurableSet_Ioo fun v ⟨a,b⟩ => ?_
    --> v : ℝ;  x✝ : v ∈ Set.Ioo 0 1;  a : 0 < v;  b : v < 1
    --> ⊢ 2 * p / v ^ 3 * ∫ (x : Space), rexp (-(p * (1 - v ^ 2) / (1 - (1 - v ^ 2))) * ‖x - C‖ ^ 2) * ga p P i j k x = 2 * p * √(π / p) ^ 3 * rexp (-(p * ‖P - C‖ ^ 2)) * rexp (- -(p * ‖P - C‖ ^ 2) * v ^ 2) * m3 p P C i j k (if 2 = 0 then 0 else if 2 = 1 then v ^ 2 else 1 - v ^ 2)
    rw [g4 h (by nlinarith),sub_sub_cancel,sqrt_sq a.le,mul_sub,exp_sub]; simp [exp_neg]; /-> ⊢ 2 * p / v ^ 3 * ((√(π / p) * v) ^ 3 * ((rexp (p * ‖P - C‖ ^ 2))⁻¹ * rexp (p * ‖P - C‖ ^ 2 * v ^ 2)) * m3 p P C i j k (1 - v ^ 2)) = 2 * p * √(π / p) ^ 3 * (rexp (p * ‖P - C‖ ^ 2))⁻¹ * rexp (p * ‖P - C‖ ^ 2 * v ^ 2) * m3 p P C i j k (1 - v ^ 2) -/ field
end W
end
end

-- Module I
section
noncomputable section
namespace W
open QM Numerics Finset Real
def R (c : ℕ) : Space := !₂[XX c 0,XX c 1,XX c 2]
def pr (s i j k : ℕ) := ga (al s) (R (ce s)) i j k
def MM (w c s t i j k : ℕ) := tri w (al s+al t) !₂[PP s t 0,PP s t 1,PP s t 2] (R c) i j k (BB w (al s+al t) (TT c s t))
lemma pp {w s t} (hw : w<3) (hs : 0<al s) (ht : 0<al t) (c i j k l m n) : ∫ x, wt w (R c) x*(pr s i j k x*pr t l m n x)=KK s t*MM w c s t (i+l) (j+m) (k+n) := by
  have e : pc (al s) (al t) (R (ce s)) (R (ce t)) = !₂[PP s t 0,PP s t 1,PP s t 2] := by ext a; /-> a : Fin 3  ⊢ (pc (al s) (al t) (R (ce s)) (R (ce t))).ofLp a = !₂[PP s t 0, PP s t 1, PP s t 2].ofLp a -/ fin_cases a <;> rfl
  have T : TT c s t=(al s+al t)*‖!₂[PP s t 0,PP s t 1,PP s t 2]-R c‖^2 := by simp [TT,nsq,sum_range_succ,R]
  have K : KK s t=exp (-(al s*al t/(al s+al t))*‖R (ce s)-R (ce t)‖^2) := by simp [KK,nsq,sum_range_succ,R]
  rw [MM,T,← mom hw (add_pos hs ht),← integral_const_mul,← e,K]
  --> ⊢ … = ∫ (a : Space), rexp (-(al s * al t / (al s + al t)) * ‖R (ce s) - R (ce t)‖ ^ 2) * (wt w (R c) a * ga (al s + al t) (pc (al s) (al t) (R (ce s)) (R (ce t))) (i + l) (j + m) (k + n) a)
  congr 1; ext x; simp only [pr,ga,mo]
  --> x : Space
  --> ⊢ wt w (R c) x * (x.ofLp 0 ^ i * x.ofLp 1 ^ j * x.ofLp 2 ^ k * rexp (-al s * ‖x - R (ce s)‖ ^ 2) * (x.ofLp 0 ^ l * x.ofLp 1 ^ m * x.ofLp 2 ^ n * rexp (-al t * ‖x - R (ce t)‖ ^ 2))) = … * (wt w (R c) x * (x.ofLp 0 ^ (i + l) * x.ofLp 1 ^ (j + m) * x.ofLp 2 ^ (k + n) * rexp (-(al s + al t) * ‖x - pc (al s) (al t) (R (ce s)) (R (ce t))‖ ^ 2)))
  linear_combination wt w (R c) x*x 0^(i+l)*x 1^(j+m)*x 2^(k+n)*gp (add_pos hs ht) (R (ce s)) (R (ce t)) x
lemma iss {ι κ : Type} (w C) (s : Finset ι) (t : Finset κ) (f : ι → Space → ℝ) (g : κ → Space → ℝ) (hf : ∀ i ∈ s, Trial (f i)) (hg : ∀ i ∈ t, Trial (g i)) : ∫ x, wt w C x*((∑ i ∈ s, f i x)*∑ j ∈ t, g j x)=∑ i ∈ s, ∑ j ∈ t, ∫ x, wt w C x*(f i x*g j x) := by
  simp only [sum_mul_sum]; simp only [← sum_product',mul_sum]
  --> ⊢ ∫ (x : Space), ∑ i ∈ s ×ˢ t, wt w C x * (f i.1 x * g i.2 x) = ∑ x ∈ s ×ˢ t, ∫ (x_1 : Space), wt w C x_1 * (f x.1 x_1 * g x.2 x_1)
  refine integral_finsetSum _ fun p h => ?_
  --> p : ι × κ;  h : p ∈ s ×ˢ t  ⊢ Integrable (fun x => wt w C x * (f p.1 x * g p.2 x)) volume
  have a := hf _ (mem_product.1 h).1; have b := hg _ (mem_product.1 h).2
  --> a : Trial (f p.1);  b : Trial (g p.2)
  generalize f p.1=F at *; generalize g p.2=G at *; /-> F : Space → ℝ;  a : Trial F;  G : Space → ℝ;  b : Trial G  ⊢ Integrable (fun x => wt w C x * (F x * G x)) volume -/ fun_prop
lemma tmul {f : Space → ℝ} (h : Trial f) (c : ℝ) : Trial fun x => c*f x := by fun_prop
lemma tsu {n} {f : ℕ → Space → ℝ} (h : ∀ i ∈ range n, Trial (f i)) : Trial fun x => ∑ i ∈ range n, f i x := by
  induction n with
  --> h : ∀ i ∈ range 0, Trial (f i)  ⊢ Trial fun x => ∑ i ∈ range 0, f i x
  | zero => exact isSubspace_trial.zero
  --> a : (∀ i ∈ range n, Trial (f i)) → Trial fun x => ∑ i ∈ range n, f i x
  --> h : ∀ i ∈ range (n + 1), Trial (f i)  ⊢ Trial fun x => ∑ i ∈ range (n + 1), f i x
  | succ n a => simp only [sum_range_succ]; /-> ⊢ Trial fun x => ∑ i ∈ range n, f i x + f n x -/ exact Trial.add (a (by grind)) (h n (by simp))
lemma isc (w C) (m n) (c d : ℕ → ℝ) (f g : ℕ → Space → ℝ) (hf : ∀ i ∈ range m, Trial (f i)) (hg : ∀ i ∈ range n, Trial (g i)) : ∫ x, wt w C x*((∑ i ∈ range m, c i*f i x)*∑ j ∈ range n, d j*g j x)=∑ i ∈ range m, c i*∑ j ∈ range n, d j*∫ x, wt w C x*(f i x*g j x) := by
  rw [iss _ _ _ _ _ _ (fun i h => tmul (hf i h) _) (fun i h => tmul (hg i h) _)]
  --> ⊢ ∑ i ∈ range m, ∑ j ∈ range n, ∫ (x : Space), wt w C x * (c i * f i x * (d j * g j x)) = …
  simp only [mul_sum,← integral_const_mul]; congr! 4; /-> a✝¹ : x✝² ∈ range m;  a✝ : x✝¹ ∈ range n  ⊢ wt w C x✝ * (c x✝² * f x✝² x✝ * (d x✝¹ * g x✝¹ x✝)) = c x✝² * (d x✝¹ * (wt w C x✝ * (f x✝² x✝ * g x✝¹ x✝))) -/ ring
lemma pdm (a : Fin 3) {f g : Space → ℝ} (hf : Differentiable ℝ f) (hg : Differentiable ℝ g) : pd (unit a) (fun x => f x*g x)=fun x => pd (unit a) f x*g x+f x*pd (unit a) g x := funext fun x => pd_mul (hf x) (hg x)
lemma pg (p P i j k) (a : Fin 3) : pd (unit a) (ga p P i j k)=fun x =>
    (![i,j,k] a:ℕ)*ga p P (i-![1,0,0] a) (j-![0,1,0] a) (k-![0,0,1] a) x+2*p*P a*ga p P i j k x-2*p*ga p P (i+![1,0,0] a) (j+![0,1,0] a) (k+![0,0,1] a) x := by
  ext x; unfold ga mo; simp only [nsq]
  --> x : Space  ⊢ (long)
  simp (disch := fun_prop) only [pd_mul,pd_pow,pd_exp,pd_add,pd_sub,pd_const,pd_coord]
  fin_cases a <;> simp <;> ring
lemma sga (p P i j k) : ContDiff ℝ 2 (ga p P i j k) := by unfold ga mo; simp only [nsq]; /-> ⊢ ContDiff ℝ 2 fun x => x.ofLp 0 ^ i * x.ofLp 1 ^ j * x.ofLp 2 ^ k * rexp (-p * ((x.ofLp 0 - P.ofLp 0) ^ 2 + (x.ofLp 1 - P.ofLp 1) ^ 2 + (x.ofLp 2 - P.ofLp 2) ^ 2)) -/ fun_prop
lemma lp (s i j k x) : -lap (pr s i j k) x/2=∑ u ∈ range 15, lc s i j k u*pr s (sft i 0 u) (sft j 1 u) (sft k 2 u) x := by
  have d (p P i j k) : Differentiable ℝ (ga p P i j k) := (sga ..).differentiable (by simp)
  have l (v : Space) (a b c : ℝ) (f g h : Space → ℝ) (_ : Differentiable ℝ f) (_ : Differentiable ℝ g) (_ : Differentiable ℝ h) : pd v (fun x => a*f x+b*g x-c*h x) x=a*pd v f x+b*pd v g x-c*pd v h x := by
    simp (disch := fun_prop) only [pd_add,pd_sub,pd_const_mul]
  simp only [lap,pr,pg,l _ _ _ _ _ _ _ (d _ _ _ _ _) (d _ _ _ _ _) (d _ _ _ _ _)]
  have z : XX (ce s) 2=0 := by simp [XX]
  have r0 : R (ce s) 0=XX (ce s) 0 := rfl
  have r1 : R (ce s) 1=XX (ce s) 1 := rfl
  have r2 : R (ce s) 2=0 := z
  simp [Fin.sum_univ_three,sum_range_succ,lc,sft,z,r0,r1,r2]
  cases i <;> cases j <;> cases k <;> simp <;> ring_nf
def Kin (f g : Space → ℝ) := Trial f ∧ Trial g ∧ ∀ h, Trial h → form₁ (fun _ => 0) h f=∫ x, h x*g x
lemma kpr {s} (h : 0<al s) (i j k) : Kin (pr s i j k) fun x => ∑ u ∈ range 15, lc s i j k u*pr s (sft i 0 u) (sft j 1 u) (sft k 2 u) x := by
  have t : Trial fun x => ∑ u ∈ range 15, lc s i j k u*pr s (sft i 0 u) (sft j 1 u) (sft k 2 u) x := tsu fun _ _ => tmul (tga h ..) _
  refine ⟨tga h ..,t,fun f hf => ?_⟩
  --> f : Space → ℝ;  hf : Trial f
  --> ⊢ form₁ (fun x => 0) f (pr s i j k) = ∫ (x : Space), f x * (fun x => …) x
  rw [form₁_comm]; simp only [mul_comm (f _)]
  --> ⊢ form₁ (fun x => 0) (pr s i j k) f = ∫ (x : Space), (∑ u ∈ range 15, …) * f x
  exact green₁ [] (by fun_prop) (tga h ..) hf ((fun (g : Space → ℝ) (_ : Trial g) => (by fun_prop : Weight g)) _ t) (fun _ _ => (sga ..).contDiffAt) (by simp [lp])
lemma ksum {n} {f g : ℕ → Space → ℝ} (c : ℕ → ℝ) (h : ∀ i ∈ range n, Kin (f i) (g i)) : Kin (fun x => ∑ i ∈ range n, c i*f i x) (fun x => ∑ i ∈ range n, c i*g i x) := by
  refine ⟨tsu fun i a => tmul (h i a).1 _,tsu fun i a => tmul (h i a).2.1 _,fun k hk => ?_⟩
  --> k : Space → ℝ;  hk : Trial k
  --> ⊢ (form₁ (fun x => 0) k fun x => ∑ i ∈ range n, c i * f i x) = ∫ (x : Space), k x * (fun x => ∑ i ∈ range n, c i * g i x) x
  have a := form₁_sum_sum (V:=fun _ => 0) (by fun_prop) (range 1) (range n) (fun _ => 1) c (fun _ _ => hk) fun i a => (h i a).1
  --> a : (form₁ (fun x => 0) (fun x => ∑ i ∈ range 1, 1 * k x) fun x => ∑ j ∈ range n, c j * f j x) = ∑ i ∈ range 1, ∑ j ∈ range n, 1 * form₁ (fun x => 0) k (f j) * c j
  have b := isc 0 0 1 n (fun _ => 1) c _ _ (fun _ _ => hk) fun i a => (h i a).2.1
  --> b : ∫ (x : Space), wt 0 0 x * ((∑ i ∈ range 1, 1 * k x) * ∑ j ∈ range n, c j * g j x) = ∑ i ∈ range 1, 1 * ∑ j ∈ range n, c j * ∫ (x : Space), wt 0 0 x * (k x * g j x)
  simp [wt] at a b
  --> a : (form₁ (fun x => 0) (fun x => k x) fun x => ∑ j ∈ range n, c j * f j x) = ∑ x ∈ range n, form₁ (fun x => 0) k (f x) * c x
  --> b : ∫ (x : Space), k x * ∑ j ∈ range n, c j * g j x = ∑ x ∈ range n, c x * ∫ (x_1 : Space), k x_1 * g x x_1
  rw [a,b]; /-> ⊢ ∑ x ∈ range n, form₁ (fun x => 0) k (f x) * c x = ∑ x ∈ range n, c x * ∫ (x_1 : Space), k x_1 * g x x_1 -/ exact sum_congr rfl fun i a => by rw [(h i a).2.2 k hk,mul_comm]
lemma fv {V f g : Space → ℝ} (h : Weight V) (a : Trial f) (b : Trial g) : form₁ V f g=form₁ (fun _ => 0) f g+∫ x, V x*(f x*g x) := by
  rw [form₁_eq h a b,form₁_eq (by fun_prop) a b]; simp
structure OK : Prop where
  a : ∀ s<ns+90, 0<al s
  b : ∀ f<8, ∀ s<ns, ∀ m<cnt f s, ex m 0+ex m 1+ex m 2≤dg f s ∧ ex m 2%2=0
  c : ∀ s<ns, ∀ m<cn s, ∀ u<15, tg m u<cnt 6 s ∧ ∀ k<3, ex (tg m u) k=sft (ex m k) k u
  d : ∀ m<630, eg m 0+eg m 1+eg m 2≤4
def sh (f s : ℕ) (x : Space) := ∑ m ∈ range (cnt f s), co f s m*pr s (ex m 0) (ex m 1) (ex m 2) x
def fn (f : ℕ) (x : Space) := ∑ s ∈ range ns, sh f s x
def ee (i : ℕ) (x : Space) := ∑ m ∈ range 630, gc i m*pr (ns+gs (i/55) m) (eg m 0) (eg m 1) (eg m 2) x
lemma f7 (x) : fn 7 x=fn 6 x-en*fn 5 x-∑ a ∈ range 5, fn a x := by
  have (f s : ℕ) (h : f<6) : sh f s x=∑ m ∈ range (cn s+cp s), c0 f s m*pr s (ex m 0) (ex m 1) (ex m 2) x := by
    rw [sum_range_add]; /-> ⊢ sh f s x = ∑ x_1 ∈ range (cn s), c0 f s x_1 * pr s (ex x_1 0) (ex x_1 1) (ex x_1 2) x + ∑ x_1 ∈ range (cp s), c0 f s (cn s + x_1) * pr s (ex (cn s + x_1) 0) (ex (cn s + x_1) 1) (ex (cn s + x_1) 2) x -/ simp [sh,cnt,co,h,c0]
  simp only [fn]; rw [sum_comm,mul_sum,← sum_sub_distrib,← sum_sub_distrib]
  --> ⊢ ∑ s ∈ range ns, sh 7 s x = ∑ x_1 ∈ range ns, (sh 6 x_1 x - en * sh 5 x_1 x - ∑ x_2 ∈ range 5, sh x_2 x_1 x)
  refine sum_congr rfl fun s _ => ?_
  --> s : ℕ;  x✝ : s ∈ range ns  ⊢ sh 7 s x = sh 6 s x - en * sh 5 s x - ∑ x_1 ∈ range 5, sh x_1 s x
  simp [sum_range_succ,this]
  simp [sh,cnt,co,sum_range_succ,sub_mul,add_mul,sum_add_distrib,mul_sum,mul_assoc]
variable (o : OK)
include o
lemma ap {s} (h : s ∈ range ns) : 0<al s := o.a s (by grind)
lemma tsh (f s) (h : s ∈ range ns) : Trial (sh f s) := tsu fun _ _ => tmul (tga (ap o h) ..) _
lemma tfn (f) : Trial (fn f) := tsu (tsh o f)
lemma kfn : Kin (fn 5) (fn 6) := by
  suffices h : ∀ s ∈ range ns, Kin (sh 5 s) (sh 6 s) by
    --> h : ∀ s ∈ range ns, Kin (sh 5 s) (sh 6 s)
    have := ksum (fun _ => 1) h
    --> this : Kin (fun x => ∑ i ∈ range ns, 1 * sh 5 i x) fun x => ∑ i ∈ range ns, 1 * sh 6 i x
    simp only [one_mul] at this; /-> this : Kin (fun x => ∑ x_1 ∈ range ns, sh 5 x_1 x) fun x => ∑ x_1 ∈ range ns, sh 6 x_1 x -/ exact this
  intro s hs
  --> s : ℕ;  hs : s ∈ range ns
  have := ksum (n:=cn s) (c0 5 s) fun m _ => kpr (ap o hs) (ex m 0) (ex m 1) (ex m 2)
  --> this : Kin (fun x => ∑ i ∈ range (cn s), c0 5 s i * pr s (ex i 0) (ex i 1) (ex i 2) x) fun x => ∑ i ∈ range (cn s), c0 5 s i * ∑ u ∈ range 15, lc s (ex i 0) (ex i 1) (ex i 2) u * pr s (sft (ex i 0) 0 u) (sft (ex i 1) 1 u) (sft (ex i 2) 2 u) x
  refine (congrArg (Kin (sh 5 s)) (funext fun x => ?_)).mpr this
  --> x : Space
  --> ⊢ sh 6 s x = ∑ i ∈ range (cn s), c0 5 s i * ∑ u ∈ range 15, lc s (ex i 0) (ex i 1) (ex i 2) u * pr s (sft (ex i 0) 0 u) (sft (ex i 1) 1 u) (sft (ex i 2) 2 u) x
  trans ∑ n ∈ range (cnt 6 s), ∑ m ∈ range (cn s), ∑ u ∈ range 15, if tg m u=n then c0 5 s m*lc s (ex m 0) (ex m 1) (ex m 2) u*pr s (ex n 0) (ex n 1) (ex n 2) x else 0
  --> ⊢ sh 6 s x = ∑ n ∈ range (cnt 6 s), ∑ m ∈ range (cn s), ∑ u ∈ range 15, if tg m u = n then c0 5 s m * lc s (ex m 0) (ex m 1) (ex m 2) u * pr s (ex n 0) (ex n 1) (ex n 2) x else 0
  · exact sum_congr rfl fun n h => by simp [co,c1,mem_range.1 h,sum_mul]
  --> ⊢ (∑ n ∈ range (cnt 6 s), ∑ m ∈ range (cn s), ∑ u ∈ range 15, if tg m u = n then c0 5 s m * lc s (ex m 0) (ex m 1) (ex m 2) u * pr s (ex n 0) (ex n 1) (ex n 2) x else 0) = …
  rw [sum_comm]; refine sum_congr rfl fun m hm => ?_
  --> m : ℕ;  hm : m ∈ range (cn s)
  --> ⊢ (∑ x_1 ∈ range (cnt 6 s), ∑ u ∈ range 15, if tg m u = x_1 then … * pr s (ex x_1 0) (ex x_1 1) (ex x_1 2) x else 0) = c0 5 s m * ∑ u ∈ range 15, lc s (ex m 0) (ex m 1) (ex m 2) u * pr s (sft (ex m 0) 0 u) (sft (ex m 1) 1 u) (sft (ex m 2) 2 u) x
  rw [sum_comm,mul_sum]; refine sum_congr rfl fun u hu => ?_
  --> u : ℕ;  hu : u ∈ range 15
  --> ⊢ (∑ x_1 ∈ range (cnt 6 s), …) = c0 5 s m * (lc s (ex m 0) (ex m 1) (ex m 2) u * …)
  obtain ⟨a,b⟩ := o.c s (mem_range.1 hs) m (mem_range.1 hm) u (mem_range.1 hu)
  --> a : tg m u < cnt 6 s;  b : ∀ k < 3, ex (tg m u) k = sft (ex m k) k u
  simp [a,b,mul_assoc]
lemma pe {w f g s t} (c) (hw : w<3) (hf : f<8) (hg : g<8) (hs : s ∈ range ns) (ht : t ∈ range ns) : pairI w c f g s t=∫ x, wt w (R c) x*(sh f s x*sh g t x) := by
  unfold sh
  --> ⊢ pairI w c f g s t = ∫ (x : Space), wt w (R c) x * ((∑ m ∈ range (cnt f s), co f s m * pr s (ex m 0) (ex m 1) (ex m 2) x) * ∑ m ∈ range (cnt g t), co g t m * pr t (ex m 0) (ex m 1) (ex m 2) x)
  rw [isc]
  rotate_left
  --> ⊢ ∀ i ∈ range (cnt f s), Trial (pr s (ex i 0) (ex i 1) (ex i 2))
  · exact fun _ _ => tga (ap o hs) ..
  --> ⊢ ∀ i ∈ range (cnt g t), Trial (pr t (ex i 0) (ex i 1) (ex i 2))
  · exact fun _ _ => tga (ap o ht) ..
  --> ⊢ pairI w c f g s t = ∑ i ∈ range (cnt f s), co f s i * ∑ j ∈ range (cnt g t), co g t j * ∫ (x : Space), wt w (R c) x * (pr s (ex i 0) (ex i 1) (ex i 2) x * pr t (ex j 0) (ex j 1) (ex j 2) x)
  simp only [pp hw (ap o hs) (ap o ht),mul_left_comm _ (KK s t),← mul_sum]
  --> ⊢ pairI w c f g s t = KK s t * ∑ i ∈ range (cnt f s), co f s i * ∑ i_1 ∈ range (cnt g t), co g t i_1 * MM w c s t (ex i 0 + ex i_1 0) (ex i 1 + ex i_1 1) (ex i 2 + ex i_1 2)
  have S {n} {c d a b : ℕ → ℝ} (h : ∀ i<n, c i=d i ∧ a i=b i) : ∑ i ∈ range n, c i*a i=∑ i ∈ range n, d i*b i := sum_congr rfl fun i k => by rw [(h i (mem_range.1 k)).1,(h i (mem_range.1 k)).2]
  unfold pairI; dsimp only
  refine congrArg _ (S fun m hm => ⟨rfl,S fun n hn => ⟨rfl,?_⟩⟩)
  --> m : ℕ;  hm : m < cnt f s;  n : ℕ;  hn : n < cnt g t  ⊢ (long)
  have a := o.b f hf s (mem_range.1 hs) m hm
  --> a : ex m 0 + ex m 1 + ex m 2 ≤ dg f s ∧ ex m 2 % 2 = 0  ⊢ (long)
  have b := o.b g hg t (mem_range.1 ht) n hn
  --> b : ex n 0 + ex n 1 + ex n 2 ≤ dg g t ∧ ex n 2 % 2 = 0  ⊢ (long)
  rw [show 2*((ex m 2+ex n 2)/2)=ex m 2+ex n 2 by omega,if_pos (by omega)]
  refine S fun i hi => ⟨if_pos hi,(if_pos (by omega)).trans (S fun j hj => ⟨if_pos hj,(if_pos (by omega)).trans (S fun k hk => ⟨if_pos hk,?_⟩)⟩)⟩
  --> i : ℕ;  hi : i < ex m 0 + ex n 0 + 1;  j : ℕ;  hj : j < ex m 1 + ex n 1 + 1;  k : ℕ
  --> hk : k < ex m 2 + ex n 2 + 1  ⊢ (long)
  rw [boys_down (by omega)]
  --> ⊢ (if w = 2 ∧ 50 < TT c s t then BB w (al s + al t) (TT c s t) (i + j + k) else (if w = 0 then √(π / (al s + al t)) ^ 3 else if w = 1 then 2 * π / (al s + al t) else 2 * (al s + al t) * √(π / (al s + al t)) ^ 3 * rexp (-TT c s t)) * boys (i + j + k) (if w = 0 then 0 else if w = 1 then TT c s t else -TT c s t)) = BB w (al s + al t) (TT c s t) (i + j + k)
  refine ite_eq_left_iff.2 fun _ => ?_
  --> x✝ : ¬(w = 2 ∧ 50 < TT c s t)
  --> ⊢ (if w = 0 then √(π / (al s + al t)) ^ 3 else if w = 1 then 2 * π / (al s + al t) else 2 * (al s + al t) * √(π / (al s + al t)) ^ 3 * rexp (-TT c s t)) * boys (i + j + k) (if w = 0 then 0 else if w = 1 then TT c s t else -TT c s t) = BB w (al s + al t) (TT c s t) (i + j + k)
  interval_cases w <;> simp [BB]
lemma fe {w f g} (c) (hw : w<3) (hf : f<8) (hg : g<8) : full w c f g=∫ x, wt w (R c) x*(fn f x*fn g x) := by
  unfold fn; rw [iss _ _ _ _ _ _ (tsh o f) (tsh o g)]
  --> ⊢ full w c f g = ∑ i ∈ range ns, ∑ j ∈ range ns, ∫ (x : Space), wt w (R c) x * (sh f i x * sh g j x)
  exact sum_congr rfl fun s a => sum_congr rfl fun t b => pe o c hw hf hg a b
lemma he {w f} (c) (hw : w<3) (hf : f<8) : half w c f=full w c f f := by
  have (n : ℕ) (h : n≤ns) : ∑ s ∈ range n, (pairI w c f f s s+2*∑ t ∈ range s, pairI w c f f s t)=∑ s ∈ range n, ∑ t ∈ range n, pairI w c f f s t := by
    induction n with
    --> h : 0 ≤ ns  ⊢ ∑ s ∈ range 0, … = ∑ s ∈ range 0, ∑ t ∈ range 0, pairI w c f f s t
    | zero => simp
    | succ n a =>
      --> a : n ≤ ns → ∑ s ∈ range n, (pairI w c f f s s + 2 * ∑ t ∈ range s, pairI w c f f s t) = ∑ s ∈ range n, ∑ t ∈ range n, pairI w c f f s t
      --> h : n + 1 ≤ ns
      --> ⊢ ∑ s ∈ range (n + 1), … = ∑ s ∈ range (n + 1), ∑ t ∈ range (n + 1), pairI w c f f s t
      have : ∑ t ∈ range n, pairI w c f f t n=∑ t ∈ range n, pairI w c f f n t := sum_congr rfl fun t ht => by
        --> t : ℕ;  ht : t ∈ range n  ⊢ pairI w c f f t n = pairI w c f f n t
        have := mem_range.1 ht
        --> this : t < n
        rw [pe o c hw hf hf,pe o c hw hf hf]
        --> ⊢ ∫ (x : Space), wt w (R c) x * (sh f t x * sh f n x) = ∫ (x : Space), wt w (R c) x * (sh f n x * sh f t x)
        · simp only [mul_comm]
        --> ⊢ n ∈ range ns
        all_goals exact mem_range.2 (by omega)
      rw [sum_range_succ,a (by omega)]; simp only [sum_range_succ,sum_add_distrib,this]; /-> ⊢ ∑ s ∈ range n, ∑ t ∈ range n, pairI w c f f s t + (pairI w c f f n n + 2 * ∑ t ∈ range n, pairI w c f f n t) = ∑ s ∈ range n, ∑ t ∈ range n, pairI w c f f s t + ∑ t ∈ range n, pairI w c f f n t + (∑ t ∈ range n, pairI w c f f n t + pairI w c f f n n) -/ ring
  exact this ns le_rfl
lemma ag {i m} (hi : i<275) (h : m ∈ range 630) : 0<al (ns+gs (i/55) m) := o.a _ (by have := mem_range.1 h; unfold gs; /-> this : m < 630  ⊢ ns + (i / 55 * 18 + m / 35) < ns + 90 -/ omega)
lemma tee {i} (hi : i<275) : Trial (ee i) := tsu fun _ h => tmul (tga (ag o hi h) ..) _
omit o in
lemma gme (w a m t i j k) (hm : m<630) (h : i+j+k<11) : GM w (gs a m) t i j k=KK (ns+gs a m) (ns+t)*MM w a (ns+gs a m) (ns+t) i j k := by
  have : gs a m/18=a := by unfold gs; /-> ⊢ (a * 18 + m / 35) / 18 = a -/ omega
  simp only [GM,if_pos h,GC,GB,this]; rfl
lemma gve {i j} (hi : i<275) (hj : j<275) (e : i/55=j/55) : ∫ x, wt 1 (R (j/55)) x*(ee i x*ee j x)=∑ m ∈ range 630, gc i m*GV m j := by
  refine (isc _ _ _ _ _ _ _ _ (fun _ h => tga (ag o hi h) ..) (fun _ h => tga (ag o hj h) ..)).trans ?_
  --> ⊢ ∑ i_1 ∈ range 630, gc i i_1 * ∑ j_1 ∈ range 630, gc j j_1 * ∫ (x : Space), wt 1 (R (j / 55)) x * (ga (al (ns + gs (i / 55) i_1)) (R (ce (ns + gs (i / 55) i_1))) (eg i_1 0) (eg i_1 1) (eg i_1 2) x * ga (al (ns + gs (j / 55) j_1)) (R (ce (ns + gs (j / 55) j_1))) (eg j_1 0) (eg j_1 1) (eg j_1 2) x) = ∑ m ∈ range 630, gc i m * GV m j
  refine sum_congr rfl fun m hm => congrArg _ (sum_congr rfl fun n hn => congrArg _ ?_)
  --> m : ℕ;  hm : m ∈ range 630;  n : ℕ;  hn : n ∈ range 630
  --> ⊢ ∫ (x : Space), wt 1 (R (j / 55)) x * (ga (al (ns + gs (i / 55) m)) (R (ce (ns + gs (i / 55) m))) (eg m 0) (eg m 1) (eg m 2) x * ga (al (ns + gs (j / 55) n)) (R (ce (ns + gs (j / 55) n))) (eg n 0) (eg n 1) (eg n 2) x) = GP 1 (j / 55) m (j / 55) n
  have := o.d m (mem_range.1 hm); have := o.d n (mem_range.1 hn)
  --> this✝ : eg m 0 + eg m 1 + eg m 2 ≤ 4;  this : eg n 0 + eg n 1 + eg n 2 ≤ 4
  rw [GP,gme _ _ _ _ _ _ _ (mem_range.1 hm) (by omega),e]
  --> ⊢ ∫ (x : Space), wt 1 (R (j / 55)) x * (ga (al (ns + gs (j / 55) m)) (R (ce (ns + gs (j / 55) m))) (eg m 0) (eg m 1) (eg m 2) x * …) = KK (ns + gs (j / 55) m) (ns + gs (j / 55) n) * MM 1 (j / 55) (ns + gs (j / 55) m) (ns + gs (j / 55) n) (eg m 0 + eg n 0) (eg m 1 + eg n 1) (eg m 2 + eg n 2)
  exact pp (by simp) (ag o hj hm) (ag o hj hn) ..
lemma gge {i j} (hi : i<275) (hj : j<275) : form₁ (fun _ => kap^2/2) (ee i) (ee j)=GG i j := by
  refine (form₁_sum_sum (by fun_prop) _ _ _ _ (fun _ h => tga (ag o hi h) ..) (fun _ h => tga (ag o hj h) ..)).trans ?_
  --> ⊢ ∑ i_1 ∈ range 630, ∑ j_1 ∈ range 630, gc i i_1 * form₁ (fun x => kap ^ 2 / 2) (ga (al (ns + gs (i / 55) i_1)) (R (ce (ns + gs (i / 55) i_1))) (eg i_1 0) (eg i_1 1) (eg i_1 2)) (ga (al (ns + gs (j / 55) j_1)) (R (ce (ns + gs (j / 55) j_1))) (eg j_1 0) (eg j_1 1) (eg j_1 2)) * gc j j_1 = GG i j
  simp only [GG,GW,mul_sum]
  --> ⊢ … = ∑ m ∈ range 630, ∑ i_1 ∈ range 630, gc i m * (gc j i_1 * GA (i / 55) m (j / 55) i_1)
  refine sum_congr rfl fun m hm => sum_congr rfl fun n hn => ?_
  --> m : ℕ;  hm : m ∈ range 630;  n : ℕ;  hn : n ∈ range 630
  --> ⊢ gc i m * form₁ (fun x => kap ^ 2 / 2) (ga (al (ns + gs (i / 55) m)) (R (ce (ns + gs (i / 55) m))) (eg m 0) (eg m 1) (eg m 2)) (ga (al (ns + gs (j / 55) n)) (R (ce (ns + gs (j / 55) n))) (eg n 0) (eg n 1) (eg n 2)) * gc j n = gc i m * (gc j n * GA (i / 55) m (j / 55) n)
  rw [mul_assoc,mul_comm _ (gc j n)]; refine congrArg _ (congrArg _ ?_)
  --> ⊢ … = GA (i / 55) m (j / 55) n
  have := o.d m (mem_range.1 hm); have := o.d n (mem_range.1 hn)
  --> this✝ : eg m 0 + eg m 1 + eg m 2 ≤ 4;  this : eg n 0 + eg n 1 + eg n 2 ≤ 4
  have a := ag o hi hm; have b := ag o hj hn
  --> a : 0 < al (ns + gs (i / 55) m);  b : 0 < al (ns + gs (j / 55) n)
  have P := pp (w:=0) (by simp) a b (i/55)
  --> P : ∀ (i_1 j_1 k l m_1 n_1 : ℕ), ∫ (x : Space), wt 0 (R (i / 55)) x * (pr (ns + gs (i / 55) m) i_1 j_1 k x * pr (ns + gs (j / 55) n) l m_1 n_1 x) = KK (ns + gs (i / 55) m) (ns + gs (j / 55) n) * MM 0 (i / 55) (ns + gs (i / 55) m) (ns + gs (j / 55) n) (i_1 + l) (j_1 + m_1) (k + n_1)
  have K := (kpr b (eg n 0) (eg n 1) (eg n 2)).2.2
  --> K : ∀ (h : Space → ℝ), Trial h → form₁ (fun x => 0) h (pr (ns + gs (j / 55) n) (eg n 0) (eg n 1) (eg n 2)) = ∫ (x : Space), h x * (fun x => ∑ u ∈ range 15, lc (ns + gs (j / 55) n) (eg n 0) (eg n 1) (eg n 2) u * pr (ns + gs (j / 55) n) (sft (eg n 0) 0 u) (sft (eg n 1) 1 u) (sft (eg n 2) 2 u) x) x
  simp only [wt,if_true,one_mul,pr] at P K
  --> K : ∀ (h : Space → ℝ), Trial h → form₁ (fun x => 0) h (ga (al (ns + gs (j / 55) n)) (R (ce (ns + gs (j / 55) n))) (eg n 0) (eg n 1) (eg n 2)) = ∫ (x : Space), h x * ∑ u ∈ range 15, … * ga (al (ns + gs (j / 55) n)) (R (ce (ns + gs (j / 55) n))) (sft (eg n 0) 0 u) (sft (eg n 1) 1 u) (sft (eg n 2) 2 u) x
  --> P : ∀ (i_1 j_1 k l m_1 n_1 : ℕ), ∫ (x : Space), ga (al (ns + gs (i / 55) m)) (R (ce (ns + gs (i / 55) m))) i_1 j_1 k x * ga (al (ns + gs (j / 55) n)) (R (ce (ns + gs (j / 55) n))) l m_1 n_1 x = …
  rw [fv (by fun_prop) (tga a ..) (tga b ..),K _ (tga a ..),integral_const_mul,P,GA,GP,gme _ _ _ _ _ _ _ (mem_range.1 hm) (by omega)]
  refine congrArg₂ _ ?_ rfl
  simp only [mul_sum,mul_left_comm _ (lc _ _ _ _ _)]
  have I {f g : Space → ℝ} (_ : Trial f) (_ : Trial g) : Integrable fun x => f x*g x := by fun_prop
  rw [integral_finsetSum _ fun _ _ => (I (tga a ..) (tga b ..)).const_mul _]
  refine sum_congr rfl fun u hu => ?_
  --> u : ℕ;  hu : u ∈ range 15  ⊢ (long)
  rw [integral_const_mul,P,gme _ _ _ _ _ _ _ (mem_range.1 hm) (by unfold sft; /-> ⊢ (eg m 0 + if u / 5 = 0 ∧ u ≠ 11 ∧ u ≠ 13 then eg n 0 + u % 5 - 2 else eg n 0) + (eg m 1 + if u / 5 = 1 ∧ u ≠ 11 ∧ u ≠ 13 then eg n 1 + u % 5 - 2 else eg n 1) + (eg m 2 + if u / 5 = 2 ∧ u ≠ 11 ∧ u ≠ 13 then eg n 2 + u % 5 - 2 else eg n 2) < 11 -/ split_ifs <;> omega)]
end W
end
end

-- Module S
section
noncomputable section
namespace W
open QM Numerics Finset Real
section
open Radial
lemma rad {κ : ℝ} (h : 0<κ) (l j : ℕ) {R} (g : Good R) : κ*(j+l+1)*Radial.moment 1 (radialSturmian κ l j) R^2 ≤ shifted l (κ^2/2) 0 R R := by
  have s := good_sturmian h l j
  --> s : Good (radialSturmian κ l j)
  have a := sturmian_eigen h l j g
  --> a : shifted l (κ ^ 2 / 2) (κ * (↑j + ↑l + 1)) (radialSturmian κ l j) R = 0
  have b := sturmian_eigen h l j s
  --> b : shifted l (κ ^ 2 / 2) (κ * (↑j + ↑l + 1)) (radialSturmian κ l j) (radialSturmian κ l j) = 0
  have c := Radial.sturmian_orthonormal h l j j
  --> c : moment 1 (radialSturmian κ l j) (radialSturmian κ l j) = if j = j then 1 else 0
  generalize radialSturmian κ l j=S at *
  --> S : ℝ → ℝ;  s : Good S;  a : shifted l (κ ^ 2 / 2) (κ * (↑j + ↑l + 1)) S R = 0
  --> b : shifted l (κ ^ 2 / 2) (κ * (↑j + ↑l + 1)) S S = 0;  c : moment 1 S S = if j = j then 1 else 0
  --> ⊢ κ * (↑j + ↑l + 1) * moment 1 S R ^ 2 ≤ shifted l (κ ^ 2 / 2) 0 R R
  set t := Radial.moment 1 S R with ht
  --> ⊢ κ * (↑j + ↑l + 1) * t ^ 2 ≤ shifted l (κ ^ 2 / 2) 0 R R
  obtain ⟨i,e⟩ := shifted_eq l (κ^2/2) 0 g g
  --> i : Falls (density l (κ ^ 2 / 2) 0 R R)
  --> e : shifted l (κ ^ 2 / 2) 0 R R = ∫ (r : ℝ) in Set.Ioi 0, density l (κ ^ 2 / 2) 0 R R r
  obtain ⟨i',e'⟩ := shifted_eq l (κ^2/2) 0 s g
  --> i' : Falls (density l (κ ^ 2 / 2) 0 S R)
  --> e' : shifted l (κ ^ 2 / 2) 0 S R = ∫ (r : ℝ) in Set.Ioi 0, density l (κ ^ 2 / 2) 0 S R r
  obtain ⟨i'',e''⟩ := shifted_eq l (κ^2/2) 0 s s
  --> i'' : Falls (density l (κ ^ 2 / 2) 0 S S)
  --> e'' : shifted l (κ ^ 2 / 2) 0 S S = ∫ (r : ℝ) in Set.Ioi 0, density l (κ ^ 2 / 2) 0 S S r
  have : 2*t*shifted l (κ^2/2) 0 S R ≤ shifted l (κ^2/2) 0 R R+t^2*shifted l (κ^2/2) 0 S S := by
    rw [e,e',e'',← integral_const_mul,← integral_const_mul,← integral_add i.integrable (i''.integrable.const_mul _)]
    --> ⊢ ∫ (a : ℝ) in Set.Ioi 0, 2 * t * density l (κ ^ 2 / 2) 0 S R a ≤ ∫ (a : ℝ) in Set.Ioi 0, density l (κ ^ 2 / 2) 0 R R a + t ^ 2 * density l (κ ^ 2 / 2) 0 S S a
    refine integral_mono (i'.integrable.const_mul _) (i.integrable.add (i''.integrable.const_mul _)) fun r => ?_
    --> r : ℝ
    --> ⊢ 2 * t * density l (κ ^ 2 / 2) 0 S R r ≤ density l (κ ^ 2 / 2) 0 R R r + t ^ 2 * density l (κ ^ 2 / 2) 0 S S r
    have : 0≤r^2*(deriv R r-t*deriv S r)^2+(l*(l+1)+κ^2*r^2)*(R r-t*S r)^2 := by positivity
    simp only [Radial.density]; linarith
  simp only [shifted,c,if_true,← ht] at *
  --> e : moment 2 (deriv R) (deriv R) / 2 + ↑l * (↑l + 1) / 2 * moment 0 R R + κ ^ 2 / 2 * moment 2 R R - 0 * moment 1 R R = …
  --> a : moment 2 (deriv S) (deriv R) / 2 + ↑l * (↑l + 1) / 2 * moment 0 S R + κ ^ 2 / 2 * moment 2 S R - κ * (↑j + ↑l + 1) * t = 0
  --> b : moment 2 (deriv S) (deriv S) / 2 + ↑l * (↑l + 1) / 2 * moment 0 S S + κ ^ 2 / 2 * moment 2 S S - κ * (↑j + ↑l + 1) * 1 = 0
  --> c ht : True
  --> e' : moment 2 (deriv S) (deriv R) / 2 + ↑l * (↑l + 1) / 2 * moment 0 S R + κ ^ 2 / 2 * moment 2 S R - 0 * t = …
  --> e'' : moment 2 (deriv S) (deriv S) / 2 + ↑l * (↑l + 1) / 2 * moment 0 S S + κ ^ 2 / 2 * moment 2 S S - 0 * 1 = …
  --> this : 2 * t * (moment 2 (deriv S) (deriv R) / 2 + ↑l * (↑l + 1) / 2 * moment 0 S R + κ ^ 2 / 2 * moment 2 S R - 0 * t) ≤ moment 2 (deriv R) (deriv R) / 2 + ↑l * (↑l + 1) / 2 * moment 0 R R + κ ^ 2 / 2 * moment 2 R R - 0 * moment 1 R R + t ^ 2 * (moment 2 (deriv S) (deriv S) / 2 + ↑l * (↑l + 1) / 2 * moment 0 S S + κ ^ 2 / 2 * moment 2 S S - 0 * 1)
  --> ⊢ κ * (↑j + ↑l + 1) * t ^ 2 ≤ moment 2 (deriv R) (deriv R) / 2 + ↑l * (↑l + 1) / 2 * moment 0 R R + κ ^ 2 / 2 * moment 2 R R - 0 * moment 1 R R
  linear_combination this-2*t*a+t^2*b
end
abbrev AA (κ : ℝ) := form₁ (fun _ => κ^2/2)
lemma sle {κ : ℝ} (h : 0<κ) (c : Space) {q} (hq : q ∈ hydrogenShells 5) {f} (hf : Test f) : κ*(q.2.2+q.1+1)*(∫ x, sturmian κ q (x-c)/‖x-c‖*f x)^2≤AA κ f f := by
  have := Hydrogen.assemble (n:=5) (Z:=0) (a:=κ^2/2) c hf (fun l j R => -if j=q.2.2 then κ*(j+l+1)*Radial.moment 1 (radialSturmian κ l j) R^2 else 0) (fun l k _ R g => by
    --> l k : ℕ;  x✝ : k + l = 5;  R : ℝ → ℝ;  g : Radial.Good R
    --> ⊢ (-∑ j ∈ range k, -if j = q.2.2 then κ * (↑j + ↑l + 1) * Radial.moment 1 (radialSturmian κ l j) R ^ 2 else 0) ≤ Radial.shifted l (κ ^ 2 / 2) 0 R R
    simp only [sum_neg_distrib,neg_neg,sum_ite_eq']
    --> ⊢ (if q.2.2 ∈ range k then κ * (↑q.2.2 + ↑l + 1) * Radial.moment 1 (radialSturmian κ l q.2.2) R ^ 2 else 0) ≤ Radial.shifted l (κ ^ 2 / 2) 0 R R
    split_ifs
    --> h✝ : q.2.2 ∈ range k
    --> ⊢ κ * (↑q.2.2 + ↑l + 1) * Radial.moment 1 (radialSturmian κ l q.2.2) R ^ 2 ≤ Radial.shifted l (κ ^ 2 / 2) 0 R R
    · exact rad h _ _ g
    --> h✝ : q.2.2 ∉ range k  ⊢ 0 ≤ Radial.shifted l (κ ^ 2 / 2) 0 R R
    · exact le_trans (by positivity) (rad h l 0 g))
  --> this : ((-(κ ^ 2 / 2) * ∫ (x : Space), f x ^ 2) - ∑ q_1 ∈ hydrogenShells 5, -if q_1.2.2 = q.2.2 then κ * (↑q_1.2.2 + ↑q_1.1 + 1) * Radial.moment 1 (radialSturmian κ q_1.1 q_1.2.2) (partialWave c q_1.1 q_1.2.1 f) ^ 2 else 0) ≤ form₁ (fun x => -0 / ‖x - c‖) f f
  have s := single_le_sum (f:=fun p : ℕ×ℤ×ℕ => if p.2.2=q.2.2 then κ*(p.2.2+p.1+1)*Radial.moment 1 (radialSturmian κ p.1 p.2.2) (partialWave c p.1 p.2.1 f)^2 else 0) (fun _ _ => by positivity) hq
  --> s : (if q.2.2 = q.2.2 then κ * (↑q.2.2 + ↑q.1 + 1) * Radial.moment 1 (radialSturmian κ q.1 q.2.2) (partialWave c q.1 q.2.1 f) ^ 2 else 0) ≤ ∑ x ∈ hydrogenShells 5, if x.2.2 = q.2.2 then κ * (↑x.2.2 + ↑x.1 + 1) * Radial.moment 1 (radialSturmian κ x.1 x.2.2) (partialWave c x.1 x.2.1 f) ^ 2 else 0
  have t := trial_sturmian h hq
  --> t : Trial (sturmian κ q)
  have i : Integrable fun x => sturmian κ q (x-c)/‖x-c‖*f x := by fun_prop
  simp only [Hydrogen.sturmian_div] at i ⊢
  --> i : Integrable (fun x => timesHarmonic (fun r => radialSturmian κ q.1 q.2.2 r / r) q.1 q.2.1 (x - c) * f x) volume
  --> ⊢ κ * (↑q.2.2 + ↑q.1 + 1) * (∫ (x : Space), timesHarmonic (fun r => radialSturmian κ q.1 q.2.2 r / r) q.1 q.2.1 (x - c) * f x) ^ 2 ≤ AA κ f f
  rw [integral_timesHarmonic_mul c i,Hydrogen.integral_div,AA]
  --> ⊢ κ * (↑q.2.2 + ↑q.1 + 1) * Radial.moment 1 (radialSturmian κ q.1 q.2.2) (partialWave c q.1 q.2.1 f) ^ 2 ≤ form₁ (fun x => κ ^ 2 / 2) f f
  rw [form₁_self (by fun_prop) hf.trial] at this ⊢
  --> this : … ≤ (∫ (x : Space), gradSq f x) / 2 + ∫ (x : Space), -0 / ‖x - c‖ * f x ^ 2
  --> ⊢ … ≤ (∫ (x : Space), gradSq f x) / 2 + ∫ (x : Space), κ ^ 2 / 2 * f x ^ 2
  simp only [sum_neg_distrib,if_true,neg_zero,zero_div,integral_const_mul] at this s ⊢
  --> this : (… - -∑ x ∈ hydrogenShells 5, if x.2.2 = q.2.2 then κ * (↑x.2.2 + ↑x.1 + 1) * Radial.moment 1 (radialSturmian κ x.1 x.2.2) (partialWave c x.1 x.2.1 f) ^ 2 else 0) ≤ (∫ (x : Space), gradSq f x) / 2 + 0 * ∫ (x : Space), f x ^ 2
  --> s : κ * (↑q.2.2 + ↑q.1 + 1) * Radial.moment 1 (radialSturmian κ q.1 q.2.2) (partialWave c q.1 q.2.1 f) ^ 2 ≤ ∑ x ∈ hydrogenShells 5, if x.2.2 = q.2.2 then κ * (↑x.2.2 + ↑x.1 + 1) * Radial.moment 1 (radialSturmian κ x.1 x.2.2) (partialWave c x.1 x.2.1 f) ^ 2 else 0
  --> ⊢ … ≤ (∫ (x : Space), gradSq f x) / 2 + κ ^ 2 / 2 * ∫ (a : Space), f a ^ 2
  linarith
lemma Apos (κ f) : 0≤AA κ f f := integral_nonneg fun x => by simp only [← sq,Pi.zero_apply]; /-> ⊢ 0 ≤ ∑ x_1, pd (unit x_1) f x ^ 2 / 2 + κ ^ 2 / 2 * f x ^ 2 -/ positivity
lemma Af (κ) : IsForm Trial (AA κ) := (isL2Form_form₁ (by fun_prop)).toIsForm
def CC (c : Space) (f g : Space → ℝ) := ∫ x, 1/‖x-c‖*(f x*g x)
lemma Cf (c) : IsForm Trial (CC c) := isForm_potential (by fun_prop)
def ll (κ : ℝ) (c : Space) (q : ℕ×ℤ×ℕ) (f : Space → ℝ) := ∫ x, sturmian κ q (x-c)/‖x-c‖*f x
lemma stu {κ : ℝ} (h : 0<κ) (c) {f} (hf : Trial f) : (∀ q ∈ hydrogenShells 5, ll κ c q f^2≤1/(κ*(q.2.2+q.1+1))*AA κ f f) ∧ CC c f f-1/(6*κ)*AA κ f f≤∑ q ∈ hydrogenShells 5, (5-q.1-q.2.2)/6*ll κ c q f^2 := by
  obtain ⟨F,a⟩ := hf.exists_approximates
  --> F : ℕ → Space → ℝ;  a : Approximates F f
  have A := a.tendsto_form₁ a (show Weight fun _ : Space => κ^2/2 by fun_prop)
  --> A : Filter.Tendsto (fun n => form₁ (fun x => κ ^ 2 / 2) (F n) (F n)) Filter.atTop (nhds (form₁ (fun x => κ ^ 2 / 2) f f))
  have L (q) (hq : q ∈ hydrogenShells 5) := (a.value.integral_mul (V:=fun x => sturmian κ q (x-c)/‖x-c‖) (by have := trial_sturmian h hq; fun_prop)).pow 2
  --> L : ∀ q ∈ hydrogenShells 5, Filter.Tendsto (fun x => (∫ (x_1 : Space), sturmian κ q (x_1 - c) / ‖x_1 - c‖ * F x x_1) ^ 2) Filter.atTop (nhds ((∫ (x : Space), sturmian κ q (x - c) / ‖x - c‖ * f x) ^ 2))
  refine ⟨fun q hq => ?_,?_⟩
  --> q : ℕ × ℤ × ℕ;  hq : q ∈ hydrogenShells 5
  --> ⊢ ll κ c q f ^ 2 ≤ 1 / (κ * (↑q.2.2 + ↑q.1 + 1)) * AA κ f f
  · rw [one_div,le_inv_mul_iff₀ (by positivity)]
    --> ⊢ κ * (↑q.2.2 + ↑q.1 + 1) * ll κ c q f ^ 2 ≤ AA κ f f
    exact le_of_tendsto_of_tendsto' ((L q hq).const_mul _) A fun n => sle h c hq (a.test n)
  --> ⊢ CC c f f - 1 / (6 * κ) * AA κ f f ≤ ∑ q ∈ hydrogenShells 5, (5 - ↑q.1 - ↑q.2.2) / 6 * ll κ c q f ^ 2
  refine le_of_tendsto_of_tendsto' (((a.value.mul a.value).integral_mul (V:=fun x => 1/‖x-c‖) (by fun_prop)).sub (A.const_mul _)) (tendsto_finset_sum _ fun q hq => (L q hq).const_mul _) fun n => ?_
  --> n : ℕ
  --> ⊢ (∫ (x : Space), 1 / ‖x - c‖ * (F n x * F n x)) - 1 / (6 * κ) * form₁ (fun x => κ ^ 2 / 2) (F n) (F n) ≤ ∑ c_1 ∈ hydrogenShells 5, (5 - ↑c_1.1 - ↑c_1.2.2) / 6 * (∫ (x : Space), sturmian κ c_1 (x - c) / ‖x - c‖ * F n x) ^ 2
  have := sturmian_shells h c 5 (a.test n)
  --> this : (-(κ ^ 2 / 2) * ∫ (x : Space), F n x ^ 2) - ∑ q ∈ hydrogenShells 5, κ * (↑5 - ↑q.1 - ↑q.2.2) * (∫ (x : Space), sturmian κ q (x - c) / ‖x - c‖ * F n x) ^ 2 ≤ form₁ (fun x => -(κ * (↑5 + 1)) / ‖x - c‖) (F n) (F n)
  rw [form₁_self (by fun_prop) (a.test n).trial] at this ⊢
  --> this : … ≤ (∫ (x : Space), gradSq (F n) x) / 2 + ∫ (x : Space), -(κ * (↑5 + 1)) / ‖x - c‖ * F n x ^ 2
  --> ⊢ … - 1 / (6 * κ) * ((∫ (x : Space), gradSq (F n) x) / 2 + ∫ (x : Space), κ ^ 2 / 2 * F n x ^ 2) ≤ …
  simp only [div_eq_mul_inv (-_ : ℝ),mul_assoc,integral_const_mul,← mul_sum,Nat.cast_ofNat] at this
  --> this : … - κ * ∑ i ∈ hydrogenShells 5, (5 - ↑i.1 - ↑i.2.2) * (∫ (x : Space), sturmian κ i (x - c) / ‖x - c‖ * F n x) ^ 2 ≤ (∫ (x : Space), gradSq (F n) x) / 2 + -(κ * (5 + 1)) * ∫ (a : Space), ‖a - c‖⁻¹ * F n a ^ 2
  simp only [div_mul_eq_mul_div _ (6:ℝ),← sum_div,one_div,← sq,integral_const_mul]
  --> ⊢ (∫ (x : Space), ‖x - c‖⁻¹ * F n x ^ 2) - (6 * κ)⁻¹ * ((∫ (x : Space), gradSq (F n) x) / 2 + κ ^ 2 / 2 * ∫ (a : Space), F n a ^ 2) ≤ (∑ i ∈ hydrogenShells 5, (5 - ↑i.1 - ↑i.2.2) * (∫ (x : Space), sturmian κ i (x - c) / ‖x - c‖ * F n x) ^ 2) / 6
  rw [sub_le_comm,le_inv_mul_iff₀ (by positivity)]; /-> ⊢ 6 * κ * (… - …) ≤ (∫ (x : Space), gradSq (F n) x) / 2 + κ ^ 2 / 2 * ∫ (a : Space), F n a ^ 2 -/ linarith
section
variable {V ι : Type} [AddCommGroup V] [Module ℝ V] {D : V → Prop} {A M : V → V → ℝ} {n : ℕ} {e : ℕ → V}
lemma lsum (S : IsSubspace D) (he : ∀ i<n, D (e i)) (c : ℕ → ℝ) : D (∑ i ∈ range n, c i • e i) ∧ ∀ l, LinearOn D l → l (∑ i ∈ range n, c i • e i)=∑ i ∈ range n, c i*l (e i) := by
  induction n with
  --> he : ∀ i < 0, D (e i)
  --> ⊢ D (∑ i ∈ range 0, c i • e i) ∧ ∀ (l : V → ℝ), LinearOn D l → l (∑ i ∈ range 0, c i • e i) = ∑ i ∈ range 0, c i * l (e i)
  | zero => exact ⟨S.zero,fun l h => by simpa using h 1 0 0 S.zero S.zero⟩
  | succ n a =>
    --> a : (∀ i < n, D (e i)) → D (∑ i ∈ range n, c i • e i) ∧ ∀ (l : V → ℝ), LinearOn D l → l (∑ i ∈ range n, c i • e i) = ∑ i ∈ range n, c i * l (e i)
    --> he : ∀ i < n + 1, D (e i)
    --> ⊢ D (∑ i ∈ range (n + 1), c i • e i) ∧ ∀ (l : V → ℝ), LinearOn D l → l (∑ i ∈ range (n + 1), c i • e i) = ∑ i ∈ range (n + 1), c i * l (e i)
    obtain ⟨a,b⟩ := a (by grind)
    --> a : D (∑ i ∈ range n, c i • e i)
    --> b : ∀ (l : V → ℝ), LinearOn D l → l (∑ i ∈ range n, c i • e i) = ∑ i ∈ range n, c i * l (e i)
    simp only [sum_range_succ_comm]
    --> ⊢ D (c n • e n + ∑ i ∈ range n, c i • e i) ∧ ∀ (l : V → ℝ), LinearOn D l → l (c n • e n + ∑ i ∈ range n, c i • e i) = c n * l (e n) + ∑ i ∈ range n, c i * l (e i)
    exact ⟨S.closed _ _ _ (he n (by simp)) a,fun l h => by rw [h _ _ _ (he n (by simp)) a,b l h]⟩
lemma qex (a : IsForm D A) (he : ∀ i<n, D (e i)) (c : ℕ → ℝ) : A (∑ i ∈ range n, c i • e i) (∑ i ∈ range n, c i • e i)=quad n (fun i j => A (e i) (e j)) c := a.expand he c c
lemma defect (a : IsForm D A) (pos : ∀ f, 0≤A f f) (he : ∀ i<n, D (e i)) (G : ∀ c, quad n (fun i j => A (e i) (e j)) c≤∑ i ∈ range n, c i^2) {l} (L : LinearOn D l) {c : ℝ} (hc : 0<c) (b : ∀ f, D f → l f^2≤c*A f f) {f} (hf : D f) : (l f-∑ i ∈ range n, A f (e i)*l (e i))^2≤(c-∑ i ∈ range n, l (e i)^2)*A f f := by
  have := discrim_le_zero (a:=A f f) (b:= -2*(l f-∑ i ∈ range n, A f (e i)*l (e i))) (c:=c-∑ i ∈ range n, l (e i)^2) fun t => by
    --> t : ℝ
    --> ⊢ 0 ≤ A f f * (t * t) + -2 * (l f - ∑ i ∈ range n, A f (e i) * l (e i)) * t + (c - ∑ i ∈ range n, l (e i) ^ 2)
    obtain ⟨d,s⟩ := lsum a.toIsSubspace he fun i => l (e i)-t*A f (e i)
    --> d : D (∑ i ∈ range n, (l (e i) - t * A f (e i)) • e i)
    --> s : ∀ (l_1 : V → ℝ), LinearOn D l_1 → l_1 (∑ i ∈ range n, (l (e i) - t * A f (e i)) • e i) = ∑ i ∈ range n, (l (e i) - t * A f (e i)) * l_1 (e i)
    have g := G fun i => l (e i)-t*A f (e i)
    --> g : (quad n (fun i j => A (e i) (e j)) fun i => l (e i) - t * A f (e i)) ≤ ∑ i ∈ range n, (l (e i) - t * A f (e i)) ^ 2
    rw [← qex a he] at g
    --> g : A (∑ i ∈ range n, (l (e i) - t * A f (e i)) • e i) (∑ i ∈ range n, (l (e i) - t * A f (e i)) • e i) ≤ …
    generalize ∑ i ∈ range n, (l (e i)-t*A f (e i)) • e i=p at *
    --> p : V;  d : D p
    --> s : ∀ (l_1 : V → ℝ), LinearOn D l_1 → l_1 p = ∑ i ∈ range n, (l (e i) - t * A f (e i)) * l_1 (e i)
    --> g : A p p ≤ ∑ i ∈ range n, (l (e i) - t * A f (e i)) ^ 2
    have d' := a.closed t f p hf d
    --> d' : D (t • f + p)
    have k : 2*l (t • f+p)≤A (t • f+p) (t • f+p)+c := le_of_mul_le_mul_left (by linarith [b _ d',sq_nonneg (l (t • f+p)-c)]) hc
    rw [L _ _ _ hf d,a.linear _ d' _ _ _ hf d,a.symm _ _ d' hf,a.symm _ _ d' d,a.linear _ hf _ _ _ hf d,a.linear _ d _ _ _ hf d,a.symm _ _ d hf,s _ L,s _ (a.linear _ hf)] at k
    --> k : 2 * (t * l f + ∑ i ∈ range n, (l (e i) - t * A f (e i)) * l (e i)) ≤ t * (t * A f f + ∑ i ∈ range n, (l (e i) - t * A f (e i)) * A f (e i)) + (t * ∑ i ∈ range n, (l (e i) - t * A f (e i)) * A f (e i) + A p p) + c
    have z : ∑ i ∈ range n, ((l (e i)-t*A f (e i))^2+2*t*((l (e i)-t*A f (e i))*A f (e i))+l (e i)^2+t^2*A f (e i)^2)=∑ i ∈ range n, (2*((l (e i)-t*A f (e i))*l (e i))+2*t*(A f (e i)*l (e i))) := sum_congr rfl fun _ _ => by ring
    simp only [sum_add_distrib,← mul_sum] at z
    --> z : ∑ x ∈ range n, (l (e x) - t * A f (e x)) ^ 2 + 2 * t * ∑ i ∈ range n, (l (e i) - t * A f (e i)) * A f (e i) + ∑ x ∈ range n, l (e x) ^ 2 + t ^ 2 * ∑ i ∈ range n, A f (e i) ^ 2 = 2 * ∑ i ∈ range n, (l (e i) - t * A f (e i)) * l (e i) + 2 * t * ∑ i ∈ range n, A f (e i) * l (e i)
    have : 0≤t^2*∑ i ∈ range n, A f (e i)^2 := by positivity
    linarith
  --> this : discrim (A f f) (-2 * (l f - ∑ i ∈ range n, A f (e i) * l (e i))) (c - ∑ i ∈ range n, l (e i) ^ 2) ≤ 0
  unfold discrim at this; /-> this : (-2 * (l f - ∑ i ∈ range n, A f (e i) * l (e i))) ^ 2 - 4 * A f f * (c - ∑ i ∈ range n, l (e i) ^ 2) ≤ 0 -/ linarith
lemma trace (a : IsForm D A) (m : IsForm D M) (pos : ∀ f, 0≤A f f) (he : ∀ i<n, D (e i)) (G : ∀ c, quad n (fun i j => A (e i) (e j)) c≤∑ i ∈ range n, c i^2) (s : Finset ι) (l : ι → V → ℝ) (w c : ι → ℝ) (H : ∀ q ∈ s, LinearOn D (l q) ∧ 0≤w q ∧ 0<c q ∧ ∀ f, D f → l q f^2≤c q*A f f) (U : ∀ f, D f → M f f≤∑ q ∈ s, w q*l q f^2) (T : ∑ q ∈ s, w q*c q-∑ i ∈ range n, M (e i) (e i)≤0.00001) {f} (hf : D f) : M f f≤1.01*quad n (fun i j => M (e i) (e j)) (fun i => A f (e i))+0.00104*A f f := by
  obtain ⟨d,S⟩ := lsum a.toIsSubspace he fun i => A f (e i)
  --> d : D (∑ i ∈ range n, A f (e i) • e i)
  --> S : ∀ (l : V → ℝ), LinearOn D l → l (∑ i ∈ range n, A f (e i) • e i) = ∑ i ∈ range n, A f (e i) * l (e i)
  let B := fun f g => ∑ q ∈ s, w q*(l q f*l q g)-M f g
  have b : IsForm D B := IsForm.sub ⟨a.toIsSubspace,fun f g _ _ => by simp only [mul_comm],fun f _ t g h x y => by
    --> hf : D f✝;  d : D (∑ i ∈ range n, A f✝ (e i) • e i)
    --> S : ∀ (l : V → ℝ), LinearOn D l → l (∑ i ∈ range n, A f✝ (e i) • e i) = ∑ i ∈ range n, A f✝ (e i) * l (e i)
    --> t : ℝ;  g h : V;  x : D g;  y : D h
    --> ⊢ ∑ q ∈ s, w q * (l q f * l q (t • g + h)) = t * ∑ q ∈ s, w q * (l q f * l q g) + ∑ q ∈ s, w q * (l q f * l q h)
    simp only [mul_sum,← sum_add_distrib]; exact sum_congr rfl fun q hq => by rw [(H q hq).1 _ _ _ x y]; ring⟩ m
  have bp (f) (h : D f) : 0≤B f f := by simpa [B,sq] using U f h
  have y : ∑ i ∈ range n, A f (e i)^2≤A f f := by
    have := a.projection (fun f _ => pos f) he hf fun i => A f (e i)
    --> this : (2 * ∑ i ∈ range n, A f (e i) * A (e i) f - quad n (fun i j => A (e i) (e j)) fun i => A f (e i)) ≤ A f f
    rw [sum_congr rfl fun i h => by rw [a.symm _ _ (he i (mem_range.1 h)) hf,← sq]] at this
    --> this : (2 * ∑ i ∈ range n, A f (e i) ^ 2 - quad n (fun i j => A (e i) (e j)) fun i => A f (e i)) ≤ A f f
    linarith [G fun i => A f (e i)]
  have t : quad n (fun i j => B (e i) (e j)) (fun i => A f (e i))≤∑ i ∈ range n, ∑ j ∈ range n, (B (e i) (e i)*A f (e j)^2+A f (e i)^2*B (e j) (e j))/2 := sum_le_sum fun i hi => sum_le_sum fun j hj => by
    --> i : ℕ;  hi : i ∈ range n;  j : ℕ;  hj : j ∈ range n
    --> ⊢ (fun i => A f (e i)) i * (fun i j => B (e i) (e j)) i j * (fun i => A f (e i)) j ≤ (B (e i) (e i) * A f (e j) ^ 2 + A f (e i) ^ 2 * B (e j) (e j)) / 2
    have x := he i (mem_range.1 hi); have y := he j (mem_range.1 hj)
    --> x : D (e i);  y : D (e j)
    have := bp _ x; have := bp _ y
    --> this✝ : 0 ≤ B (e i) (e i);  this : 0 ≤ B (e j) (e j)
    refine le_of_sq_le_sq ?_ (by positivity)
    --> ⊢ (… * (fun i => A f (e i)) j) ^ 2 ≤ (… / 2) ^ 2
    linarith [mul_le_mul_of_nonneg_left (b.sq_le bp x y) (sq_nonneg (A f (e i)*A f (e j))),sq_nonneg (B (e i) (e i)*A f (e j)^2-A f (e i)^2*B (e j) (e j))]
  simp only [← sum_div,sum_add_distrib,← sum_mul_sum] at t
  --> t : … ≤ ((∑ i ∈ range n, B (e i) (e i)) * ∑ j ∈ range n, A f (e j) ^ 2 + (∑ j ∈ range n, A f (e j) ^ 2) * ∑ i ∈ range n, B (e i) (e i)) / 2
  have t0 := sum_nonneg fun i hi => bp _ (he i (mem_range.1 hi))
  --> t0 : 0 ≤ ∑ i ∈ range n, B (e i) (e i)
  have t1 := mul_le_mul_of_nonneg_left y t0
  --> t1 : (∑ i ∈ range n, B (e i) (e i)) * ∑ i ∈ range n, A f (e i) ^ 2 ≤ (∑ i ∈ range n, B (e i) (e i)) * A f f
  have t2 := mul_nonneg t0 (pos f)
  --> t2 : 0 ≤ (∑ i ∈ range n, B (e i) (e i)) * A f f
  rw [← qex b he] at t; rw [← qex m he]
  --> t : B (∑ i ∈ range n, A f (e i) • e i) (∑ i ∈ range n, A f (e i) • e i) ≤ …
  --> ⊢ M f f ≤ 1.01 * M (∑ i ∈ range n, A f (e i) • e i) (∑ i ∈ range n, A f (e i) • e i) + 104e-5 * A f f
  generalize ∑ i ∈ range n, A f (e i) • e i=p at *
  --> p : V;  d : D p;  S : ∀ (l : V → ℝ), LinearOn D l → l p = ∑ i ∈ range n, A f (e i) * l (e i)
  --> t : B p p ≤ ((∑ i ∈ range n, B (e i) (e i)) * ∑ j ∈ range n, A f (e j) ^ 2 + (∑ j ∈ range n, A f (e j) ^ 2) * ∑ i ∈ range n, B (e i) (e i)) / 2
  --> ⊢ M f f ≤ 1.01 * M p p + 104e-5 * A f f
  have z : ∑ q ∈ s, w q*l q f^2≤∑ q ∈ s, (1.01*(w q*l q p^2)+101*A f f*(w q*c q-∑ i ∈ range n, w q*l q (e i)^2)) := sum_le_sum fun q hq => by
    --> q : ι;  hq : q ∈ s
    --> ⊢ w q * l q f ^ 2 ≤ 1.01 * (w q * l q p ^ 2) + 101 * A f f * (w q * c q - ∑ i ∈ range n, w q * l q (e i) ^ 2)
    obtain ⟨L,W,C,K⟩ := H q hq
    --> L : LinearOn D (l q);  W : 0 ≤ w q;  C : 0 < c q;  K : ∀ (f : V), D f → l q f ^ 2 ≤ c q * A f f
    have := defect a pos he G L C K hf
    --> this : (l q f - ∑ i ∈ range n, A f (e i) * l q (e i)) ^ 2 ≤ (c q - ∑ i ∈ range n, l q (e i) ^ 2) * A f f
    rw [← S _ L] at this; rw [← mul_sum]
    --> this : (l q f - l q p) ^ 2 ≤ (c q - ∑ i ∈ range n, l q (e i) ^ 2) * A f f
    --> ⊢ w q * l q f ^ 2 ≤ 1.01 * (w q * l q p ^ 2) + 101 * A f f * (w q * c q - w q * ∑ i ∈ range n, l q (e i) ^ 2)
    linarith [mul_le_mul_of_nonneg_left this W,mul_nonneg W (sq_nonneg (100*l q f-101*l q p))]
  rw [sum_add_distrib,← mul_sum,← mul_sum,sum_sub_distrib,sum_comm] at z
  --> z : ∑ q ∈ s, w q * l q f ^ 2 ≤ 1.01 * ∑ i ∈ s, w i * l i p ^ 2 + 101 * A f f * (∑ x ∈ s, w x * c x - ∑ y ∈ range n, ∑ x ∈ s, w x * l x (e y) ^ 2)
  simp only [B,← sq,sum_sub_distrib] at t t1 t2
  --> t : ∑ x ∈ s, w x * l x p ^ 2 - M p p ≤ ((∑ x ∈ range n, ∑ x_1 ∈ s, w x_1 * l x_1 (e x) ^ 2 - ∑ x ∈ range n, M (e x) (e x)) * ∑ j ∈ range n, A f (e j) ^ 2 + (∑ j ∈ range n, A f (e j) ^ 2) * (∑ x ∈ range n, ∑ x_1 ∈ s, w x_1 * l x_1 (e x) ^ 2 - ∑ x ∈ range n, M (e x) (e x))) / 2
  --> t1 : (∑ x ∈ range n, ∑ x_1 ∈ s, w x_1 * l x_1 (e x) ^ 2 - ∑ x ∈ range n, M (e x) (e x)) * ∑ i ∈ range n, A f (e i) ^ 2 ≤ (∑ x ∈ range n, ∑ x_1 ∈ s, w x_1 * l x_1 (e x) ^ 2 - ∑ x ∈ range n, M (e x) (e x)) * A f f
  --> t2 : 0 ≤ (∑ x ∈ range n, ∑ x_1 ∈ s, w x_1 * l x_1 (e x) ^ 2 - ∑ x ∈ range n, M (e x) (e x)) * A f f
  linarith [U f hf,mul_le_mul_of_nonneg_left T (pos f),pos f]
end
lemma one {κ : ℝ} (h : 0<κ) (c) {e : ℕ → Space → ℝ} (he : ∀ i<55, Trial (e i)) {G K : ℕ → ℕ → ℝ} {m : ℕ → ℝ}
    (g : ∀ i<55, ∀ j<55, G i j=AA κ (e i) (e j)) (k : ∀ i<55, ∀ j<55, K i j=CC c (e i) (e j)-1/(6*κ)*AA κ (e i) (e j))
    (t : 35/(6*κ)-∑ i ∈ range 55, K i i≤0.00001) (p : psd 55 fun i j => (if i=j then m i else 0)-K i j) (q : psd 55 fun i j => (if i=j then 1 else 0)-G i j) {f} (hf : Trial f) : CC c f f≤(1/(6*κ)+0.00104)*AA κ f f+1.01*∑ i ∈ range 55, m i*AA κ f (e i)^2 := by
  have Q {A B : ℕ → ℕ → ℝ} (h : ∀ i<55, ∀ j<55, A i j=B i j) (c) : quad 55 A c=quad 55 B c := sum_congr rfl fun i a => sum_congr rfl fun j b => by rw [h i (mem_range.1 a) j (mem_range.1 b)]
  have := trace (M:=fun f g => CC c f g-1/(6*κ)*AA κ f g) (Af κ) ((Cf c).sub ((Af κ).mul _)) (Apos κ) he (fun c => by simpa [quad_diagonal,Q g] using quad_le q c) (hydrogenShells 5) (ll κ c) (fun q => (5-q.1-q.2.2)/6) (fun q => 1/(κ*(q.2.2+q.1+1))) (fun q hq => ⟨linearOn_overlap fun f hf => by have := trial_sturmian h hq; fun_prop,by
    --> q : ℕ × ℤ × ℕ;  hq : q ∈ hydrogenShells 5  ⊢ 0 ≤ (5 - ↑q.1 - ↑q.2.2) / 6
    have : (q.2.2+q.1:ℝ)<5 := by exact_mod_cast (mem_filter.1 hq).2.2
    linarith,by positivity,fun f hf => (stu h c hf).1 q hq⟩) (fun f hf => (stu h c hf).2) (by
    --> ⊢ ∑ q ∈ hydrogenShells 5, (5 - ↑q.1 - ↑q.2.2) / 6 * (1 / (κ * (↑q.2.2 + ↑q.1 + 1))) - ∑ i ∈ range 55, (CC c (e i) (e i) - 1 / (6 * κ) * AA κ (e i) (e i)) ≤ 1e-5
    refine le_trans (le_of_eq (congrArg₂ _ ?_ (sum_congr rfl fun i a => (k i (mem_range.1 a) i (mem_range.1 a)).symm))) t
    --> ⊢ ∑ q ∈ hydrogenShells 5, (5 - ↑q.1 - ↑q.2.2) / 6 * (1 / (κ * (↑q.2.2 + ↑q.1 + 1))) = 35 / (6 * κ)
    rw [sum_hydrogenShells]; norm_num [sum_range_succ]; ring) hf
  --> this : CC c f f - 1 / (6 * κ) * AA κ f f ≤ (1.01 * quad 55 (fun i j => CC c (e i) (e j) - 1 / (6 * κ) * AA κ (e i) (e j)) fun i => AA κ f (e i)) + 104e-5 * AA κ f f
  have r := quad_le p fun i => AA κ f (e i)
  --> r : (quad 55 K fun i => AA κ f (e i)) ≤ quad 55 (fun i j => if i = j then m i else 0) fun i => AA κ f (e i)
  rw [quad_diagonal,Q k] at r; /-> r : (quad 55 (fun i j => CC c (e i) (e j) - 1 / (6 * κ) * AA κ (e i) (e j)) fun i => AA κ f (e i)) ≤ ∑ i ∈ range 55, m i * AA κ f (e i) ^ 2 -/ linarith
end W
end
end

-- Module M
section
noncomputable section
namespace W
open QM Numerics Finset Real
lemma ok (h : N.Facts) : OK := by
  obtain ⟨a,b,c,_,d,_⟩ := h
  --> a : ∀ s < ns + 90, 0 < al s
  --> b : ∀ f < 8, ∀ s < ns, ∀ m < cnt f s, ex m 0 + ex m 1 + ex m 2 ≤ dg f s ∧ ex m 2 % 2 = 0
  --> c : ∀ s < ns, ∀ m < cn s, ∀ u < 15, tg m u < cnt 6 s ∧ ∀ k < 3, ex (tg m u) k = sft (ex m k) k u
  --> left✝ : 0 < kap ∧ 0 < th ∧ 5 * (1 / (6 * kap)) + 1.01 * th + 52e-4 ≤ 1
  --> d : ∀ m < 630, eg m 0 + eg m 1 + eg m 2 ≤ 4
  exact ⟨a,b,c,d⟩
def VV (x : Space) : ℝ := -∑ a ∈ range 5, 1/‖x-R a‖
@[fun_prop] lemma wV : Weight VV := by unfold VV; fun_prop
lemma fV {f} (h : Trial f) : form₁ VV f f=form₁ (fun _ => 0) f f-∑ a ∈ range 5, CC (R a) f f := by
  rw [fv wV h h]; simp only [VV,neg_mul,integral_neg,sum_mul]
  --> ⊢ form₁ (fun x => 0) f f + -∫ (a : Space), ∑ i ∈ range 5, 1 / ‖a - R i‖ * (f a * f a) = …
  rw [integral_finsetSum _ fun _ _ => by fun_prop]; /-> ⊢ form₁ (fun x => 0) f f + -∑ i ∈ range 5, ∫ (a : Space), 1 / ‖a - R i‖ * (f a * f a) = … -/ rfl
lemma gap (h : N.Facts) : FewBelow Trial (form₁ VV) (-(kap^2/2)) 1 := by
  have o := ok h
  --> o : OK
  obtain ⟨-,-,-,⟨k,t,b⟩,-,m,tr,p,q,z,-⟩ := h
  --> k : 0 < kap;  t : 0 < th;  b : 5 * (1 / (6 * kap)) + 1.01 * th + 52e-4 ≤ 1;  m : ∀ i < 275, 0 < gm i
  --> tr : ∀ a < 5, 35 / (6 * kap) - ∑ i ∈ range 55, GK (a * 55 + i) (a * 55 + i) ≤ 1e-5
  --> p : ∀ a < 5, psd 55 fun i j => (if i = j then gm (a * 55 + i) else 0) - GK (a * 55 + i) (a * 55 + j)
  --> q : ∀ a < 5, psd 55 fun i j => (if i = j then 1 else 0) - GG (a * 55 + i) (a * 55 + j)
  --> z : psd 275 fun i j => (if i = j then th / gm i else 0) + gz i * gz j - GG i j
  try simp only [Nat.cast_ofNat,Nat.cast_one,Nat.cast_zero] at k t b m tr p q z
  obtain ⟨d,S⟩ := lsum (n:=275) isSubspace_trial (fun i h => tee o h) fun i => gz i*gm i/th
  --> d : Trial (∑ i ∈ range 275, (gz i * gm i / th) • ee i)
  --> S : ∀ (l : (Space → ℝ) → ℝ), LinearOn Trial l → l (∑ i ∈ range 275, (gz i * gm i / th) • ee i) = ∑ i ∈ range 275, gz i * gm i / th * l (ee i)
  refine IndexLE.of_conditions isSubspace_trial (range 1) _ (fun _ _ => (Af kap).linear _ d) (by simp) fun f hf Z => ?_
  --> f : Space → ℝ;  hf : Trial f
  --> Z : ∀ a ∈ range 1, AA kap (∑ i ∈ range 275, (gz i * gm i / th) • ee i) f = 0
  --> ⊢ 0 ≤ form₁ VV f f - -(kap ^ 2 / 2) * ∫ (x : Space), f x ^ 2
  have Z := Z 0 (by simp)
  --> Z : AA kap (∑ i ∈ range 275, (gz i * gm i / th) • ee i) f = 0
  rw [(Af kap).symm _ _ d hf,S _ ((Af kap).linear _ hf)] at Z
  --> Z : ∑ i ∈ range 275, gz i * gm i / th * AA kap f (ee i) = 0
  have U := sum_le_sum (s:=range 5) fun a ha =>
    have ha := mem_range.1 ha
    one k (R a) (e:=fun i => ee (a*55+i)) (G:=fun i j => GG (a*55+i) (a*55+j)) (K:=fun i j => GK (a*55+i) (a*55+j)) (fun i _ => tee o (by omega)) (fun i _ j _ => (gge o (by omega) (by omega)).symm) (fun i _ j _ => by
      --> a : ℕ;  ha✝ : a ∈ range 5;  ha : a < 5;  i : ℕ;  x✝¹ : i < 55;  j : ℕ;  x✝ : j < 55
      --> ⊢ GK (a * 55 + i) (a * 55 + j) = CC (R a) (ee (a * 55 + i)) (ee (a * 55 + j)) - 1 / (6 * kap) * AA kap (ee (a * 55 + i)) (ee (a * 55 + j))
      rw [GK,← gve o (by omega) (by omega) (by omega),← gge o (by omega) (by omega),show (a*55+j)/55=a by omega]; simp [CC,wt]) (tr a ha) (p a ha) (q a ha) hf
  --> U : ∑ i ∈ range 5, CC (R i) f f ≤ ∑ i ∈ range 5, ((1 / (6 * kap) + 104e-5) * AA kap f f + 1.01 * ∑ i_1 ∈ range 55, gm (i * 55 + i_1) * AA kap f (ee (i * 55 + i_1)) ^ 2)
  have e (F : ℕ → ℝ) : ∑ a ∈ range 5, ∑ i ∈ range 55, F (a*55+i)=∑ i ∈ range 275, F i := by
    rw [← sum_range_div_mod]; /-> ⊢ ∑ p ∈ range (5 * 55), F (p / 55 * 55 + p % 55) = ∑ i ∈ range 275, F i -/ simp only [Nat.div_add_mod']
  rw [sum_add_distrib,sum_const,← mul_sum,e fun i => gm i*AA kap f (ee i)^2,card_range,nsmul_eq_mul] at U
  --> U : ∑ i ∈ range 5, CC (R i) f f ≤ ↑5 * ((1 / (6 * kap) + 104e-5) * AA kap f f) + 1.01 * ∑ i ∈ range 275, gm i * AA kap f (ee i) ^ 2
  let c := fun i => gm i/th*AA kap f (ee i)
  have P := (Af kap).projection (n:=275) (fun f _ => Apos _ f) (fun i h => tee o h) hf c
  --> P : 2 * ∑ i ∈ range 275, c i * AA kap (ee i) f - quad 275 (fun i j => AA kap (ee i) (ee j)) c ≤ AA kap f f
  have Q := quad_le (psd_congr z (B:=fun i j => (if i=j then th/gm i else 0)+gz i*gz j-AA kap (ee i) (ee j)) fun i a j b => by rw [← gge o a b]) c
  --> Q : quad 275 (fun i j => AA kap (ee i) (ee j)) c ≤ quad 275 (fun i j => (if i = j then th / gm i else 0) + gz i * gz j) c
  have e1 : ∑ i ∈ range 275, gz i*c i=0 := Eq.trans (sum_congr rfl fun i _ => by simp only [c]; ring) Z
  have e2 : ∑ i ∈ range 275, th/gm i*c i^2=(∑ i ∈ range 275, gm i*AA kap f (ee i)^2)/th := by
    rw [sum_div]; /-> ⊢ ∑ i ∈ range 275, th / gm i * c i ^ 2 = ∑ i ∈ range 275, gm i * AA kap f (ee i) ^ 2 / th -/ exact sum_congr rfl fun i h => by have := m i (mem_range.1 h); simp only [c]; /-> i : ℕ;  h : i ∈ range 275;  this : 0 < gm i  ⊢ th / gm i * (gm i / th * AA kap f (ee i)) ^ 2 = gm i * AA kap f (ee i) ^ 2 / th -/ field
  have e3 : ∑ i ∈ range 275, c i*AA kap (ee i) f=(∑ i ∈ range 275, gm i*AA kap f (ee i)^2)/th := by
    rw [sum_div]; /-> ⊢ ∑ i ∈ range 275, c i * AA kap (ee i) f = ∑ i ∈ range 275, gm i * AA kap f (ee i) ^ 2 / th -/ exact sum_congr rfl fun i h => by rw [(Af kap).symm _ _ (tee o (mem_range.1 h)) hf]; simp only [c]; /-> i : ℕ;  h : i ∈ range 275  ⊢ gm i / th * AA kap f (ee i) * AA kap f (ee i) = gm i * AA kap f (ee i) ^ 2 / th -/ ring
  rw [quad_add,quad_diagonal,quad_outer,e1,e2] at Q
  --> Q : quad 275 (fun i j => AA kap (ee i) (ee j)) c ≤ (∑ i ∈ range 275, gm i * AA kap f (ee i) ^ 2) / th + 0 * 0
  have F := (div_le_iff₀ t).1 (show (∑ i ∈ range 275, gm i*AA kap f (ee i)^2)/th≤AA kap f f by linarith only [P,Q,e3])
  --> F : ∑ i ∈ range 275, gm i * AA kap f (ee i) ^ 2 ≤ AA kap f f * th
  have A : AA kap f f=_ := fv (by fun_prop) hf hf
  --> A : AA kap f f = form₁ (fun x => 0) f f + ∫ (x : Space), kap ^ 2 / 2 * (f x * f x)
  simp only [integral_const_mul,← sq] at A
  --> A : AA kap f f = form₁ (fun x => 0) f f + kap ^ 2 / 2 * ∫ (a : Space), f a ^ 2
  rw [fV hf]; push_cast at U
  --> U : ∑ i ∈ range 5, CC (R i) f f ≤ 5 * … + …
  --> ⊢ 0 ≤ form₁ (fun x => 0) f f - ∑ a ∈ range 5, CC (R a) f f - -(kap ^ 2 / 2) * ∫ (x : Space), f x ^ 2
  linarith only [A,F,U,mul_le_mul_of_nonneg_left b (Apos kap f)]
lemma eS (o : OK) : nS=∫ x, fn 5 x^2 := by simp [nS,he o,fe o,wt,sq]
lemma eH (o : OK) : nH=form₁ VV (fn 5) (fn 5) := by
  rw [fV (tfn o 5),(kfn o).2.2 _ (tfn o 5)]; /-> ⊢ nH = (∫ (x : Space), fn 5 x * fn 6 x) - ∑ a ∈ range 5, CC (R a) (fn 5) (fn 5) -/ simp [nH,he o,fe o,wt,CC,mul_comm]
lemma low (h : N.Facts) {E : ℝ} (a : E< -(kap^2/2)) (b : nR+2*en*nH-en^2*nS+E* -(kap^2/2)*nS<(E+ -(kap^2/2))*nH) : ∀ f, Trial f → E*∫ x, f x^2≤form₁ VV f f := by
  have o := ok h
  --> o : OK
  have t := tfn o
  --> t : ∀ (f : ℕ), Trial (fn f)
  have s : Sends Trial (form₁ VV) (fn 5) fun x => fn 6 x+VV x*fn 5 x := ⟨t 5,Decays₂.memLp (by unfold VV; fun_prop),fun f hf => by
    --> f : Space → ℝ;  hf : Trial f  ⊢ form₁ VV (fn 5) f = ∫ (x : Space), (fn 6 x + VV x * fn 5 x) * f x
    rw [form₁_comm,fv wV hf (t 5),(kfn o).2.2 _ hf,← integral_add (by fun_prop) (by fun_prop)]; congr 1; ext x; /-> x : Space  ⊢ f x * fn 6 x + VV x * (f x * fn 5 x) = (fn 6 x + VV x * fn 5 x) * f x -/ ring⟩
  refine (isL2Form_form₁ wV).temple (gap h) s a ?_
  --> ⊢ (∫ (x : Space), (fn 6 x + VV x * fn 5 x) ^ 2) + E * -(kap ^ 2 / 2) * ∫ (x : Space), fn 5 x ^ 2 < (E + -(kap ^ 2 / 2)) * form₁ VV (fn 5) (fn 5)
  have e (a) (h : a ∈ range 5) : half 2 a 5-2*full 1 a 5 a+half 0 0 a=∫ x, (1/‖x-R a‖*fn 5 x-fn a x)^2 := by
    have : a<8 := by have := mem_range.1 h; /-> this : a < 5 -/ omega
    simp (disch := omega) only [he o,fe o]
    --> ⊢ ((∫ (x : Space), wt 2 (R a) x * (fn 5 x * fn 5 x)) - 2 * ∫ (x : Space), wt 1 (R a) x * (fn 5 x * fn a x)) + ∫ (x : Space), wt 0 (R 0) x * (fn a x * fn a x) = …
    rw [← integral_const_mul,← integral_sub (by fun_prop) (by fun_prop),← integral_add (by fun_prop) (by fun_prop)]
    --> ⊢ ∫ (a_1 : Space), wt 2 (R a) a_1 * (fn 5 a_1 * fn 5 a_1) - 2 * (wt 1 (R a) a_1 * (fn 5 a_1 * fn a a_1)) + wt 0 (R 0) a_1 * (fn a a_1 * fn a a_1) = …
    congr 1; ext x; simp [wt]; /-> x : Space  ⊢ ‖x - R a‖⁻¹ * ‖x - R a‖⁻¹ * (fn 5 x * fn 5 x) - 2 * (‖x - R a‖⁻¹ * (fn 5 x * fn a x)) + fn a x * fn a x = (‖x - R a‖⁻¹ * fn 5 x - fn a x) ^ 2 -/ ring
  have I (a) : Integrable fun x => (1/‖x-R a‖*fn 5 x-fn a x)^2 := (Decays₂.memLp (by fun_prop)).integrable_sq
  have J := integrable_finset_sum (range 5) fun a _ => I a
  --> J : Integrable (fun a => ∑ i ∈ range 5, (1 / ‖a - R i‖ * fn 5 a - fn i a) ^ 2) volume
  have K : Integrable fun x => fn 7 x^2/4 := by fun_prop
  have r : nR=∫ x, 9*(fn 7 x^2/4+∑ a ∈ range 5, (1/‖x-R a‖*fn 5 x-fn a x)^2) := by
    rw [integral_const_mul,integral_add K J,integral_finsetSum _ fun a _ => I a,← sum_congr rfl e,integral_div,show ∫ x, fn 7 x^2=half 0 0 7 by simp [he o,fe o,wt,sq]]; /-> ⊢ nR = 9 * (half 0 0 7 / 4 + ∑ x ∈ range 5, (half 2 x 5 - 2 * full 1 x 5 x + half 0 0 x)) -/ rfl
  have L : Integrable fun x => 2*en*((fn 6 x+VV x*fn 5 x)*fn 5 x) := by fun_prop
  have M : Integrable fun x => en^2*fn 5 x^2 := by fun_prop
  have O := (K.fun_add J).const_mul 9
  --> O : Integrable (fun x => 9 * (fn 7 x ^ 2 / 4 + ∑ i ∈ range 5, (1 / ‖x - R i‖ * fn 5 x - fn i x) ^ 2)) volume
  have := integral_mono (s.memLp.integrable_sq.fun_add M) (O.fun_add L) fun x => by
    --> x : Space
    --> ⊢ (fn 6 x + VV x * fn 5 x) ^ 2 + en ^ 2 * fn 5 x ^ 2 ≤ 9 * (fn 7 x ^ 2 / 4 + ∑ i ∈ range 5, (1 / ‖x - R i‖ * fn 5 x - fn i x) ^ 2) + 2 * en * ((fn 6 x + VV x * fn 5 x) * fn 5 x)
    have c := sq_sum_le_card_mul_sum_sq (s:=range 5) (f:=fun a => 1/‖x-R a‖*fn 5 x-fn a x)
    --> c : (∑ i ∈ range 5, (1 / ‖x - R i‖ * fn 5 x - fn i x)) ^ 2 ≤ ↑(#(range 5)) * ∑ i ∈ range 5, (1 / ‖x - R i‖ * fn 5 x - fn i x) ^ 2
    simp only [sum_sub_distrib,← sum_mul,card_range,Nat.cast_ofNat] at c
    --> c : ((∑ i ∈ range 5, 1 / ‖x - R i‖) * fn 5 x - ∑ x_1 ∈ range 5, fn x_1 x) ^ 2 ≤ 5 * …
    have d := sq_nonneg (5/4*fn 7 x-VV x*fn 5 x-∑ a ∈ range 5, fn a x)
    --> d : 0 ≤ (5 / 4 * fn 7 x - VV x * fn 5 x - ∑ a ∈ range 5, fn a x) ^ 2
    simp only [f7,VV] at d ⊢; /-> d : 0 ≤ (5 / 4 * (fn 6 x - en * fn 5 x - ∑ a ∈ range 5, fn a x) - (-∑ a ∈ range 5, 1 / ‖x - R a‖) * fn 5 x - ∑ a ∈ range 5, fn a x) ^ 2  ⊢ (fn 6 x + (-∑ a ∈ range 5, 1 / ‖x - R a‖) * fn 5 x) ^ 2 + en ^ 2 * fn 5 x ^ 2 ≤ 9 * ((fn 6 x - en * fn 5 x - ∑ a ∈ range 5, fn a x) ^ 2 / 4 + …) + 2 * en * ((fn 6 x + (-∑ a ∈ range 5, 1 / ‖x - R a‖) * fn 5 x) * fn 5 x) -/ linarith only [c,d]
  --> this : ∫ (x : Space), (fn 6 x + VV x * fn 5 x) ^ 2 + en ^ 2 * fn 5 x ^ 2 ≤ ∫ (x : Space), 9 * (fn 7 x ^ 2 / 4 + ∑ i ∈ range 5, (1 / ‖x - R i‖ * fn 5 x - fn i x) ^ 2) + 2 * en * ((fn 6 x + VV x * fn 5 x) * fn 5 x)
  rw [integral_add s.memLp.integrable_sq M,integral_add O L,← r,integral_const_mul,integral_const_mul,← s.eq _ (t 5)] at this
  --> this : (∫ (a : Space), (fn 6 a + VV a * fn 5 a) ^ 2) + en ^ 2 * ∫ (a : Space), fn 5 a ^ 2 ≤ nR + 2 * en * form₁ VV (fn 5) (fn 5)
  rw [eS o,eH o] at b; /-> b : (nR + 2 * en * form₁ VV (fn 5) (fn 5) - en ^ 2 * ∫ (x : Space), fn 5 x ^ 2) + E * -(kap ^ 2 / 2) * ∫ (x : Space), fn 5 x ^ 2 < (E + -(kap ^ 2 / 2)) * form₁ VV (fn 5) (fn 5) -/ linarith only [b,this]
lemma i1 (f : Space → ℝ) : ∫ x : Config 1, f (x 0)=∫ x, f x := (volume_preserving_funUnique (Fin 1) Space).integral_comp' f
lemma en1 {f} (h : Trial f) (d : Differentiable ℝ f) : (molecule 1 1 nuclei).energy (fun x => f (x 0))=form₁ VV f f+rep*∫ x, f x^2 := by
  have n : nuclei=nucleiOf 5 (fun _ => 1) XX := by simp [nuclei,nucleiOf,List.range_succ,XX]
  --> n : nuclei = nucleiOf 5 (fun x => 1) XX
  have r : nuclearRepulsion nuclei=rep := by rw [n,nuclearRepulsion_nucleiOf]; /-> ⊢ ∑ a ∈ range 5, ∑ b ∈ range a, 1 * 1 / √(∑ k ∈ range 3, (XX a k - XX b k) ^ 2) = rep -/ simp [rep]
  rw [form₁,← integral_const_mul,← integral_add (by fun_prop) (by fun_prop),← i1,Particles.energy]
  --> ⊢ ∫ (x : Fin 1 → Space), kinetic (molecule 1 1 nuclei).mass (fun x => f (x 0)) x + (molecule 1 1 nuclei).potential x * f (x 0) ^ 2 = ∫ (x : Config 1), ∑ k, pd (unit k) f (x 0) * pd (unit k) f (x 0) / 2 + VV (x 0) * (f (x 0) * f (x 0)) + rep * f (x 0) ^ 2
  congr 1; ext x
  --> x : Fin 1 → Space
  --> ⊢ kinetic (molecule 1 1 nuclei).mass (fun x => f (x 0)) x + (molecule 1 1 nuclei).potential x * f (x 0) ^ 2 = ∑ k, pd (unit k) f (x 0) * pd (unit k) f (x 0) / 2 + VV (x 0) * (f (x 0) * f (x 0)) + rep * f (x 0) ^ 2
  simp only [kinetic_eq,gradSqOf,pd_particle _ _ _ (d _),molecule,r]
  --> ⊢ ∑ x_1, (∑ x_2, (if 0 = x_1 then pd (unit x_2) f (x 0) else 0) ^ 2) / (2 * 1) + (coulomb nuclei x + rep) * f (x 0) ^ 2 = …
  simp only [coulomb,n,sum_nucleiOf]
  --> ⊢ … + (∑ x_1, (∑ j < x_1, 1 / ‖x x_1 - x j‖ - ∑ x_2 ∈ range 5, 1 / ‖x x_1 - !₂[XX x_2 0, XX x_2 1, XX x_2 2]‖) + rep) * f (x 0) ^ 2 = …
  simp [show Iio (0:Fin 1)=∅ by decide,VV,R,Fin.sum_univ_three]; /-> ⊢ (pd (unit 0) f (x 0) ^ 2 + pd (unit 1) f (x 0) ^ 2 + pd (unit 2) f (x 0) ^ 2) / 2 + (-∑ x_1 ∈ range 5, ‖x 0 - !₂[XX x_1 0, XX x_1 1, XX x_1 2]‖⁻¹ + rep) * f (x 0) ^ 2 = pd (unit 0) f (x 0) * pd (unit 0) f (x 0) / 2 + pd (unit 1) f (x 0) * pd (unit 1) f (x 0) / 2 + pd (unit 2) f (x 0) * pd (unit 2) f (x 0) / 2 + -((∑ a ∈ range 5, ‖x 0 - !₂[XX a 0, XX a 1, XX a 2]‖⁻¹) * (f (x 0) * f (x 0))) + rep * f (x 0) ^ 2 -/ ring
lemma fin (h : N.Facts) {l u : ℝ} (a : l-rep< -(kap^2/2)) (b : nR+2*en*nH-en^2*nS+(l-rep)* -(kap^2/2)*nS<(l-rep+ -(kap^2/2))*nH) (c : nH+rep*nS<u*nS) : Claim l ∧ ¬Claim u := by
  have o := ok h
  --> o : OK
  have r := regular_molecule 1 1 nuclei
  --> r : Regular (molecule 1 1 nuclei)
  constructor
  --> ⊢ Claim l
  · refine r.le_groundEnergy_iff.2 fun ψ t _ => ?_
    --> ψ : (Fin 1 → Space) → ℝ;  t : Test ψ;  x✝ : (molecule 1 1 nuclei).Allowed ψ
    --> ⊢ l * ∫ (x : Fin 1 → Space), ψ x ^ 2 ≤ (molecule 1 1 nuclei).energy ψ
    let f := fun y : Space => ψ fun _ => y
    have T : Test f := ⟨t.1.comp (by fun_prop),t.2.comp_homeomorph (Homeomorph.funUnique (Fin 1) Space).symm⟩
    have e : ψ=fun x => f (x 0) := funext fun x => congrArg ψ (funext fun i => congrArg x (Subsingleton.elim _ _))
    rw [e,en1 T.trial (T.1.differentiable (by simp)),i1 fun x => f x^2]
    --> ⊢ l * ∫ (x : Space), f x ^ 2 ≤ form₁ VV f f + rep * ∫ (x : Space), f x ^ 2
    linarith only [low h a b f T.trial]
  --> ⊢ ¬Claim u
  · have t := tfn o 5
    --> t : Trial (fn 5)
    have T : Trial fun x : Config 1 => ∏ i, fn 5 (x i) := by fun_prop
    simp only [Fin.prod_univ_one] at T
    --> T : Trial fun x => fn 5 (x 0)
    refine not_le.2 (r.groundEnergy_lt ((smoothable_pauli 1).admits T fun i j h => (h (Subsingleton.elim _ _)).elim) ?_)
    --> ⊢ ((molecule 1 1 nuclei).energy fun x => fn 5 (x 0)) < u * ∫ (x : Config 1), fn 5 (x 0) ^ 2
    rw [en1 t (by unfold fn sh pr ga mo; simp only [nsq]; fun_prop),i1 fun x => fn 5 x^2,← eS o,← eH o]; /-> ⊢ nH + rep * nS < u * nS -/ exact c
end W
end
end

-- Module Main
theorem Facts.N (h : _root_.Facts) : N.Facts := …  -- left out, as it's much like another proof
section
theorem main : Facts → Claim (1.37895699574772442835086) ∧ ¬Claim (1.37895699574772480730743) := by
  intro h
  --> h : Facts
  obtain ⟨-,-,-,-,-,-,-,-,-,-,⟨a,b,c⟩,-⟩ := h.N
  --> a : Numerics.lowb - Numerics.rep < -(Numerics.kap ^ 2 / 2)
  --> b : Numerics.nR + 2 * Numerics.en * Numerics.nH - Numerics.en ^ 2 * Numerics.nS + (Numerics.lowb - Numerics.rep) * -(Numerics.kap ^ 2 / 2) * Numerics.nS < (Numerics.lowb - Numerics.rep + -(Numerics.kap ^ 2 / 2)) * Numerics.nH
  --> c : Numerics.nH + Numerics.rep * Numerics.nS < 1.37895699574772480730743 * Numerics.nS
  exact W.fin h.N a b c
end
```
